# Tunnel splitting in the Dicke model: bounds proved in Lean

## Problem

I want a rigorous lower bound on the gap between the two lowest levels of the Dicke model, in which N two-level atoms couple to one mode of a cavity. For one atom it is the quantum Rabi model. The atoms form a collective spin J of size N/2, and the Hamiltonian is H = a†a + ε Jᶻ + (g/√N) (a + a†) (J⁺ + J⁻), in units of the photon's energy, with no limit on the number of photons. Here N = 12, ε = 1 and g = 0.7. That is beyond the superradiant transition at g = 0.5, so the gap is the small splitting between two Schrödinger cat states. The known value, from my own diagonalization, is 0.000521186302.

## Result

The exact value is 0.000521186301961790709406916825784035854319683402372404299248733557471788994696… The proved lower and upper bounds agree to 334498 decimal places. The bounds differ by 5.8e-334496 of the upper one. The known value quoted above is only approximate.

## The claim in Lean 4

```lean
import Mathlib

open scoped Matrix

/-- The number of atoms. -/
abbrev atoms : ℕ := 12

/-- The energy of one excited atom. -/
noncomputable def excitation : ℝ := 1

/-- The coupling of the atoms to the cavity. -/
noncomputable def coupling : ℝ := 0.7

/-- `ψ n k` is the amplitude for `n` photons and `k` excited atoms, in a symmetric state of the atoms.
It is zero for all but finitely many `n`. The Hamiltonian is real, so real amplitudes are enough. -/
abbrev Wavefunction := ℕ →₀ (Fin (atoms + 1) → ℝ)

/-- The raising operator of the atoms' collective spin. -/
noncomputable def raising : Matrix (Fin (atoms + 1)) (Fin (atoms + 1)) ℝ :=
  .of fun j k => if j.val = k.val + 1 then √((k.val + 1) * (atoms - k.val : ℝ)) else 0

noncomputable def overlap (ψ φ : Wavefunction) : ℝ :=
  ∑ n ∈ ψ.support, ψ n ⬝ᵥ φ n

/-- The energy ⟨ψ, H ψ⟩. The factor of 2 counts each emission of a photon together with its
reverse. -/
noncomputable def energy (ψ : Wavefunction) : ℝ :=
  ∑ n ∈ ψ.support, ((∑ k, (n + excitation * (k.val - atoms / 2 : ℝ)) * ψ n k ^ 2) +
    2 * coupling * √((n + 1) / atoms : ℝ) * (ψ n ⬝ᵥ (raising + raisingᵀ) *ᵥ ψ (n + 1)))

/-- Every state orthogonal to some state `ψ` lies at least `bound` above it. By the min–max principle,
the supremum of such bounds is the gap between the two lowest levels. -/
def Claim (bound : ℝ) : Prop :=
  ∃ ψ, overlap ψ ψ = 1 ∧
    ∀ φ, overlap φ φ = 1 → overlap ψ φ = 0 → energy ψ + bound ≤ energy φ
```

## Numerical facts

These assertions were checked in ball arithmetic. The proof assumes them, as the proposition `Facts` about exact real numbers, with their definitions in the namespace `Numerics`. A body of `...` stands for an array in the certificate.

```python
bits = 16384
N = 12
eps = real(1)
cpl = real(0.7)

# ---- Part 1. In each parity, H >= mu on the states that vanish at one site (Barta's inequality).
edge = 75
def mu(p: Nat) -> Real:
    return -6.99596086734033 if p == 0 else -6.91253141084894
def mantissa(n: Nat, k: Nat) -> Real: ...
def exponent(n: Nat, k: Nat) -> Nat: ...
def pin(p: Nat, i: Nat) -> Nat:
    return (4 if i == 0 else 2) if p == 0 else (4 if i == 0 else 3)
@table(78)
def alpha(n: Nat) -> Real:
    return cpl * sqrt(n / N)
@table(N + 2)
def beta(k: Nat) -> Real:
    return sqrt(k * (real(N) + 1 - k))
def sup(n: Nat, k: Nat) -> Real:
    return mantissa(n, k) * 0.5 ** exponent(n, k) if n < edge and k < N + 1 else 1
def supHop(n: Nat, k: Nat) -> Real:
    return (alpha(n + 1) * (beta(k + 1) * sup(n + 1, k + 1) + beta(k) * sup(n + 1, k - 1))
            + alpha(n) * (beta(k + 1) * sup(n - 1, k + 1) + beta(k) * sup(n - 1, k - 1)))
assert (all(0 < sup(n, k) for n in range(edge) for k in range(N + 1))
    and all((n == pin((n + k) % 2, 0) and k == pin((n + k) % 2, 1))
            or supHop(n, k) <= (n + eps * (k - N / 2) - mu((n + k) % 2)) * sup(n, k)
            for n in range(edge + 1) for k in range(N + 1))
    and all(4 * cpl ** 2 * (real(N) + 1) ** 2 / N + eps * N + 2 * mu(p) <= edge for p in range(2)))

# ---- Part 2. The recurrence  a' = (x A0 + A1 + A2 / x) a - sigma n b,  b' = a,  with x = n - E, solves H psi = E psi.
half = 6
dim = 2 * half
pole = 1
tau = real(120)
sigma = real(588)
te = real(120)
def stepLimb(th: Nat, g: Nat, r: Nat, c: Nat, i: Nat) -> Real: ...
def liftLimb(th: Nat, k: Nat, c: Nat, i: Nat) -> Real: ...
def kernLimb(th: Nat, k: Nat, c: Nat, i: Nat) -> Real: ...
def A(th: Nat, g: Nat, r: Nat, c: Nat) -> Real:
    return sum(stepLimb(th, g, r, c, i) * real(2) ** (48 * i) for i in range(1))
def lift(th: Nat, k: Nat, c: Nat) -> Real:
    return sum(liftLimb(th, k, c, i) * real(2) ** (48 * i) for i in range(1))
def kern(th: Nat, k: Nat, c: Nat) -> Real:
    return sum(kernLimb(th, k, c, i) * real(2) ** (48 * i) for i in range(1))
def SL(th: Nat, k: Nat, c: Nat) -> Real:
    return (real(N) - k) * lift(th, k + 1, c) + k * lift(th, k - 1, c)
assert all(sum(SL(1 - th, k, r) * A(th, 0, r, c) for r in range(half)) == tau * lift(th, k, c)
    and sum(SL(1 - th, k, r) * A(th, 1, r, c) for r in range(half)) == te * (k - N / 2) * lift(th, k, c) + kern(th, k, c)
    and tau * sum(SL(1 - th, k, r) * A(th, 2, r, c) for r in range(half)) == te * (k - N / 2) * kern(th, k, c)
    and (real(N) - k) * kern(th, k + 1, c) + k * kern(th, k - 1, c) == 0
    and (k % 2 == th or lift(th, k, c) == 0 and kern(th, k, c) == 0)
    for th in range(2) for k in range(N + 1) for c in range(half))
assert all((pole == 1 and th == 0 or A(th, 2, r, c) == 0)
    and (r <= c + 1 and c <= r + 1 or A(th, 0, r, c) == 0 and A(th, 1, r, c) == 0 and A(th, 2, r, c) == 0)
    for th in range(2) for r in range(half) for c in range(half))
ell = real(2) ** N * N
assert all(sum(abs(lift(th, k, c)) for c in range(half)) <= ell and sum(abs(SL(th, k, c)) for c in range(half)) <= ell
    for th in range(2) for k in range(N + 1))

# ---- Part 3. A block of steps, times its denominators, is a matrix of polynomials.
pairs = 48
steps = 2 * pairs
deg = steps + 1 + pole * pairs
@table(steps, 3, half, half)
def Ash(t: Nat, g: Nat, r: Nat, c: Nat) -> Real:
    P = A(t % 2, 0, r, c)
    Q = t * P + A(t % 2, 1, r, c)
    return ((t * Q + A(t % 2, 2, r, c) if g == 0 else Q + t * P if g == 1 else P) if pole == 1 and t % 2 == 0
        else (Q if g == 0 else P if g == 1 else 0))
# The coefficient of n^k x^j in a after l - 1 steps, where n and x belong to the first step.
@table(steps + 2, half, dim, pairs + 1, deg + 1)
def F(l: Nat, r: Nat, c: Nat, k: Nat, j: Nat) -> Real:
    return (0 if l < 2 * k or l + pole * (l // 2) < j + 2 * k else
        (real(1) if j == 0 and c == r + (1 - l) * half else 0) if l < 2 else
        sum(Ash(l - 2, 0, r, q) * F(l - 1, q, c, k, j)
            + (Ash(l - 2, 1, r, q) * F(l - 1, q, c, k, j - 1) if 1 <= j else 0)
            + (Ash(l - 2, 2, r, q) * F(l - 1, q, c, k, j - 2) if 2 <= j else 0)
            if r <= q + 1 and q <= r + 1 else 0 for q in range(half))
        - sigma * ((2 * (l // 2 - 1) if pole == 1 else 1) * ((l - 2) * F(l - 2, r, c, k, j) + (F(l - 2, r, c, k - 1, j) if 1 <= k else 0))
            + ((l - 2) * F(l - 2, r, c, k, j - 1) + (F(l - 2, r, c, k - 1, j - 1) if 1 <= k else 0) if pole == 1 and 1 <= j else 0)))
def whole(r: Nat, c: Nat, k: Nat, j: Nat) -> Real:
    return F(steps + 1, r, c, k, j) if r < half else F(steps, r - half, c, k, j)
@table(deg + 1, deg + 1)
def binom(a: Nat, b: Nat) -> Real:
    return choose(a, b)
length = 93
middle = 3
centre = middle * length
# In parity p, we put n = y + centre * steps - p and x = y + z. These are the coefficients of y^k x^j, and then of y^i z^j.
@table(2, pairs + 1, pairs + 1)
def shift(p: Nat, k: Nat, a: Nat) -> Real:
    return binom(k + a, k) * (real(centre * steps) - p) ** a
@table(2, dim, dim, deg + 1, pairs + 1)
def moved(p: Nat, r: Nat, c: Nat, j: Nat, k: Nat) -> Real:
    return sum(whole(r, c, k + a, j) * shift(p, k, a) for a in range(pairs + 1 - k))
@table(2, deg + 1, dim, dim, deg + 1)
def poly(p: Nat, i: Nat, r: Nat, c: Nat, j: Nat) -> Real:
    return sum(moved(p, r, c, i + j - k, k) * binom(i + j - k, j) for k in range(min(i, pairs) + 1)) if i + j <= deg else 0

# ---- Part 4. Long numbers are lists of digits in base X. The proof needs to know nothing about how we round them.
X = real(2) ** 6982
Y = 0.5 ** 6982
W = real(2) ** 64
def bit(x: Real, below: Nat, more: Nat) -> Nat:
    return below if x < below + more else below + more
def word(x: Real) -> Nat:
    w63 = bit(x, 0, 9223372036854775808)
    w62 = bit(x, w63, 4611686018427387904)
    w61 = bit(x, w62, 2305843009213693952)
    w60 = bit(x, w61, 1152921504606846976)
    w59 = bit(x, w60, 576460752303423488)
    w58 = bit(x, w59, 288230376151711744)
    w57 = bit(x, w58, 144115188075855872)
    … (56 more lines like those above)
    w0 = bit(x, w1, 1)
    return w0
def strip(x: Real) -> Real:
    return (x - word(x)) * W
def peel(x: Real, n: Nat) -> Real:
    return x if n == 0 else strip(peel(x, n - 1))
# x modulo unit, if x is below unit * W^n.
def rest(x: Real, unit: Real, n: Nat) -> Real:
    signed = -unit if x < 0 else unit
    return peel(x * (W / (signed * W ** n)), n) * (signed / W)

# The digits of z, least significant first. The last one is the integer part.
KK = 167
def zFraction(p: Nat, k: Nat) -> Real:
    return (((((((576294925571498668270398…(2102 characters) if k < 1 else 479977609218649661676587…(2102 characters)) if k < 2 else (393409441068138779642540…(2102 characters) if k < 3 else (362591162709368280261528…(2102 characters) if k < 4 else 574074678027156969258405…(2101 characters)))) if k < 5 else ((180397150410646036660529…(2101 characters) if k < 6 else 106780196474197157097404…(2102 characters)) if k < 7 else (158468232134232238781002…(2102 characters) if k < 8 else (327122212056944683901265…(2101 characters) if k < 9 else 364810197194192789038601…(2102 characters))))) if k < 10 e … (19426 more characters)
… (the rest is unrolled code or a table)
@table(2, KK)
def zDigit(p: Nat, k: Nat) -> Real:
    return zFraction(p, k) if k < KK - 1 else (real(26791) if p == 0 else real(26790))
@table(2)
def z(p: Nat) -> Real:
    return sum(zDigit(p, k) * X ** k for k in range(KK)) / X ** (KK - 1)
def level(p: Nat) -> Real:
    return real(centre * steps) - p - z(p)
def power1(p: Nat, g: Nat, k: Nat) -> Real:
    return (real(1) if k == KK - 1 else 0) if g == 0 else zDigit(p, k)

# Toom-Cook multiplication at the nodes 1, -1, 2, -2, ...: quad(s, q, .) is a dual basis to the powers of the first 2 s nodes.
most = 38
@table(2 * most, 2 * most + 1)
def node(q: Nat, e: Nat) -> Real:
    return (real(q // 2 + 1) if q % 2 == 0 else -real(q // 2 + 1)) ** e
@table(most + 1, 2 * most + 1)
def nodal(s: Nat, j: Nat) -> Real:
    return (real(1) if j == 0 else 0) if s == 0 else (0 if j < 2 else nodal(s - 1, j - 2)) - s * s * nodal(s - 1, j)
@table(most + 1, 2 * most, 2 * most)
def quad(s: Nat, q: Nat, j: Nat) -> Real:
    return sum(nodal(s, j + 1 + e) * node(q, e) for e in range(2 * s - j)) * node(q, 1) * choose(2 * s, s + q // 2 + 1) * (-real(1)) ** (s + q // 2 + 1)
@table(most + 1)
def den(s: Nat) -> Real:
    return factorial(2 * s)
assert all(sum(node(q, e) * quad(s, q, j) for q in range(2 * s)) == (den(s) if e == j else 0)
    for s in range(most + 1) for e in range(2 * s) for j in range(2 * s))

# Before block b, the state has size(p, b) digits, and the lowest counts X^low(p, b). We multiply in count(p, b) pieces of span(p, b) digits.
chains = 10
blocks = chains * length
small = 0.5 ** 1111248 * X ** 328
eta = 0.5 ** 1111187
def schedule(p: Nat, b: Nat, i: Nat) -> Nat: ...
def low(p: Nat, b: Nat) -> Nat:
    return schedule(p, b, 0)
def size(p: Nat, b: Nat) -> Nat:
    return schedule(p, b, 1)
def span(p: Nat, b: Nat) -> Nat:
    return schedule(p, b, 2)
def count(p: Nat, b: Nat) -> Nat:
    return schedule(p, b, 3)
assert all(size(p, blocks) == 0 and all(size(p, b) + 2 <= KK and size(p, b) <= count(p, b) * span(p, b) and span(p, b) <= most and span(p, b) % 2 == 0
    for b in range(blocks)) for p in range(2))
# The state at the start of each chain of blocks is in the data.
def words(i: Nat) -> Nat: ...
def first(p: Nat, ch: Nat) -> Nat: ...
def negative(p: Nat, ch: Nat, r: Nat) -> Nat: ...
per = 110
def saved(p: Nat, ch: Nat, r: Nat, k: Nat) -> Real:
    return (1 - 2 * real(negative(p, ch, r))) * sum(words(first(p, ch) + (r * size(p, ch * length) + k) * per + i) * W ** i for i in range(per))

# The trial state isn't small, because its part without photons isn't.
def initial(p: Nat, r: Nat) -> Real:
    return sum(saved(p, 0, r, k) * X ** k for k in range(size(p, 0))) * X ** low(p, 0)
def vacuum(p: Nat) -> Real:
    return sum(SL(p, 1 - p, r) * (initial(p, r) if p == 0 else sigma * initial(p, half + r)) for r in range(half))
assert all(initial(1, r) == 0 for r in range(half))
assert all(vacuum(p) != 0 and 16 * (blocks * steps + 1) * real(2) ** N * ell ** 2 * real(N) ** 2 * small <= eta * vacuum(p) ** 2
    and level(p) != -1 and level(p) != 0 and level(p) < 1 for p in range(2))

# The powers of z.
def tidy(k: Nat, sum0: Real, rest0: Real, sum1: Real, rest1: Real, sum2: Real, rest2: Real) -> Real:
    carry1 = 0 if k < 1 else (sum1 - rest1) * Y
    carry2 = 0 if k < 2 else (sum2 - rest2) * Y
    return (sum0 + carry1 if k == KK - 1 else rest0 + rest(carry1, X, 1)) + (carry2 - rest(carry2, X, 1)) * Y
@table(2, 1, KK)
def raw2(p: Nat, g: Nat, k: Nat) -> Real:
    return sum(power1(p, 1, KK - 1 - i) * power1(p, g + 1, k + i) for i in range(KK - k))
@table(2, 1, KK)
def cut2(p: Nat, g: Nat, k: Nat) -> Real:
    return rest(raw2(p, g, k), X, per + 1)
@table(2, 1 + 1 + 1, KK)
def power2(p: Nat, g: Nat, k: Nat) -> Real:
    h = g - 1 - 1
    return power1(p, g, k) if g <= 1 else tidy(k, raw2(p, h, k), cut2(p, h, k), raw2(p, h, k - 1), cut2(p, h, k - 1), raw2(p, h, k - 2), cut2(p, h, k - 2))
# Left out here: 70 repetitive lines, which define raw4, cut4, power4, raw8, cut8, power8, raw16, cut16, power16, raw32, cut32, power32 and more.

def power(p: Nat, g: Nat, k: Nat) -> Real:
    return power256(p, g, k)
def slack(p: Nat) -> Real:
    return X * X / (abs(z(p)) + 1) ** deg - 18 * X * KK
def mismatch(p: Nat, g: Nat, k: Nat) -> Real:
    return (sum(zDigit(p, KK - 1 - i) * power(p, g, k + i) for i in range(KK - k)) - power(p, g + 1, k)) * X ** k
assert all(all(abs(zDigit(p, k)) <= 3 * X and power(p, 0, k) == (real(1) if k == KK - 1 else 0)
               and all(abs(power(p, g, k)) <= 3 * X for g in range(deg + 1)) for k in range(KK))
    and all(abs(sum(mismatch(p, g, KK - 1 - k) for k in range(KK))) <= slack(p) for g in range(deg)) for p in range(2))

# ---- Part 5. Each block takes its state to almost the next state.
@table(2, blocks)
def poles(p: Nat, b: Nat) -> Real:
    return prod(real(b * steps + 2 * j) - p - level(p) for j in range(pole * pairs))
@table(2, blocks + 1)
def scale(p: Nat, b: Nat) -> Real:
    return 1 if b == 0 else scale(p, b - 1) * poles(p, b - 1)
@table(2)
def mass(p: Nat) -> Real:
    return sum(abs(poly(p, i, r, c, j)) for r in range(dim) for c in range(dim) for i in range(deg + 1) for j in range(deg + 1 - i))
@table(deg + 1)
def stride(i: Nat) -> Real:
    return real(steps) ** i
# What a jump of the state before block b can add to the residual.
def cost(p: Nat, b: Nat, jump: Real, digits: Real, value: Real) -> Real:
    n = b * steps - p
    error = jump + 11 * stride(deg) * (abs(real(b - 1) - centre) + 1) ** deg * mass(p) * digits * X ** low(p, b - 1)
    return (1 + sigma * n) ** 2 * error * (error + value * X ** low(p, b)) / (scale(p, b) ** 2 * sigma ** n * factorial(n))
def horner1(a: Real, y: Real, c0: Real) -> Real:
    return a * y + c0
def horner2(a: Real, y: Real, c0: Real, c1: Real) -> Real:
    return horner1(horner1(a, y, c0), y, c1)
def horner4(a: Real, y: Real, c0: Real, c1: Real, c2: Real, c3: Real) -> Real:
    return horner2(horner2(a, y, c0, c1), y, c2, c3)
def horner8(a: Real, y: Real, c0: Real, c1: Real, c2: Real, c3: Real, c4: Real, c5: Real, c6: Real, c7: Real) -> Real:
    return horner4(horner4(a, y, c0, c1, c2, c3), y, c4, c5, c6, c7)
def twoDigits(x: Real, p: Nat, b: Nat) -> Real:
    return rest(x, X * X, schedule(p, b, 4))
def source(p: Nat, b: Nat, k: Nat, e: Nat) -> Nat:
    return min(low(p, b + 1) + k - low(p, b) - e, size(p, b) - 1)
# What digit k of the next state gets from the digit of the image that is e places lower. The top digit takes all that is left.
def share(p: Nat, b: Nat, k: Nat, e: Nat, x3: Real, x2: Real, x1: Real) -> Real:
    at = low(p, b + 1) + k
    return (0 if at < low(p, b) + e or low(p, b) + size(p, b) + e <= at else
        ((x3 if e == 2 or k + 1 == size(p, b + 1) else x2 if e == 1 else x1) - (x2 if e == 2 else x1 if e == 1 else 0)) * Y ** e)
def plus(a: Real, b: Real, c: Real) -> Real:
    return a + b + c

def sector(p: Nat) -> Nat:
    # The digits of steps^i z^j, most significant first.
    @table(KK - 1, deg + 1, deg + 1)
    def carry(k: Nat, i: Nat, j: Nat) -> Real:
        x = 0 if k == 0 or deg < i + j else stride(i) * Y * power(p, j, KK - 1 - k)
        q = 0 if x == 0 else x - rest(x, 1, (7 * i + 66) // 64)
        return q if k != 0 and abs(q) <= 4 * stride(i) else 0
    @table(KK - 2, deg + 1, deg + 1)
    def scaled(k: Nat, i: Nat, j: Nat) -> Real:
        return stride(i) * power(p, j, KK - 1 - k) - X * carry(k, i, j) + carry(k + 1, i, j) if i + j <= deg else 0
    # Digit k of the coefficient of (b - centre)^i in the matrix of block b.
    @table(KK - 2, deg + 1, dim, dim)
    def coef(k: Nat, i: Nat, r: Nat, c: Nat) -> Real:
        return sum(poly(p, i, r, c, j) * scaled(k, i, j) for j in range(deg + 1 - i))
    # The even (e = 0) or odd (e = 1) terms.
    def evaluated(y: Real, r: Nat, c: Nat, k: Nat, e: Nat) -> Real:
        return horner8(horner8(horner8(horner8(horner8(horner8(horner8(horner8(horner8(coef(k, 2 * 72 + e, r, c), y, coef(k, 2 * 71 + e, r, c), coef(k, 2 * 70 + e, r, c), coef(k, 2 * 69 + e, r, c), coef(k, 2 * 68 + e, r, c), coef(k, 2 * 67 + e, r, c), coef(k, 2 * 66 + e, r, c), coef(k, 2 * 65 + e, r, c), coef(k, 2 * 64 + e, r, c)), y, coef(k, 2 * 63 + e, r, c), coef(k, 2 * 62 + e, r, c), coef(k, 2 * 61 + e, r, c), coef(k, 2 * 60 + e, r, c), coef(k, 2 * 59 + e, r, c), coef(k, 2 * 58 + e, r, c), coef(k, 2 * 57 + e, r, c), coef(k, 2 * 56 + e, r, c)), y, coef(k, 2 * 55 + e, r, c), coef(k, 2 * 54 + e, r, c), coef(k, 2 * 53 + e, r, c), coef(k, 2 * 52 + e, r, c), coef(k, 2 * 51 + e, r, c), coef(k, 2 * 50 + e, r, c), coef(k, 2 * 49 + e, r, c), coef(k, 2 * 48 + e, r, c)), y, coef(k, 2 * 47 + e, r, c), coef(k, 2 * 46 + e, r, c), coef(k, 2 * 45 + e, r, c), coef(k, 2 * 44 + e, r, c), coef(k, 2 * 43 + e, r, c), coef(k, 2 * 42 + e, r, c), coef(k, 2 * 41 + e, r, c), coef(k, 2 * 40 + e, r, c)), y, coef(k, 2 * 39 + e, r, c), coef(k, 2 * 38 + e, r, c), coef(k, 2 * 37 + e, r, c), coef(k, 2 * 36 + e, r, c), coef(k, 2 * 35 + e, r, c), coef(k, 2 * 34 + e, r, c), coef(k, 2 * 33 + e, r, c), coef(k, 2 * 32 + e, r, c)), y, coef(k, 2 * 31 + e, r, c), coef(k, 2 * 30 + e, r, c), coef(k, 2 * 29 + e, r, c), coef(k, 2 * 28 + e, r, c), coef(k, 2 * 27 + e, r, c), coef(k, 2 * 26 + e, r, c), coef(k, 2 * 25 + e, r, c), coef(k, 2 * 24 + e, r, c)), y, coef(k, 2 * 23 + e, r, c), coef(k, 2 * 22 + e, r, c), coef(k, 2 * 21 + e, r, c), coef(k, 2 * 20 + e, r, c), coef(k, 2 * 19 + e, r, c), coef(k, 2 * 18 + e, r, c), coef(k, 2 * 17 + e, r, c), coef(k, 2 * 16 + e, r, c)), y, coef(k, 2 * 15 + e, r, c), coef(k, 2 * 14 + e, r, c), coef(k, 2 * 13 + e, r, c), coef(k, 2 * 12 + e, r, c), coef(k, 2 * 11 + e, r, c), coef(k, 2 * 10 + e, r, c), coef(k, 2 * 9 + e, r, c), coef(k, 2 * 8 + e, r, c)), y, coef(k, 2 * 7 + e, r, c), coef(k, 2 * 6 + e, r, c), coef(k, 2 * 5 + e, r, c), coef(k, 2 * 4 + e, r, c), coef(k, 2 * 3 + e, r, c), coef(k, 2 * 2 + e, r, c), coef(k, 2 * 1 + e, r, c), coef(k, 2 * 0 + e, r, c))
    # The two chains at the same distance from the centre share those terms.
    def mirrored(ring: Nat) -> Nat:
        both = size(p, (middle + ring) * length) if ring < middle else 0
        @table(dim, dim, both, length + 1, 2)
        def shared(r: Nat, c: Nat, k: Nat, j: Nat, e: Nat) -> Real:
            return evaluated(real(ring * length + j) * (ring * length + j), r, c, k, e)
        # The blocks of a chain are written out one by one, so that their tables are filled in parallel and freed afterwards.
        def chain(ch: Nat) -> Nat:
            base = ch * length
            def sz(i: Nat) -> Nat:
                return size(p, base + i)
            def sp(i: Nat) -> Nat:
                return span(p, base + i)
            def ct(i: Nat) -> Nat:
                return count(p, base + i)
            @table(dim, dim, min(sz(0) + 3, KK - 2), length)
            def entry(r: Nat, c: Nat, k: Nat, i: Nat) -> Real:
                y = real(base + i) - centre
                j = (base + i - centre) + (centre - (base + i)) - ring * length
                return (0 if sz(i) <= k else shared(r, c, k, j, 0) + y * shared(r, c, k, j, 1) if k < both and abs(y) == ring * length + j
                    else evaluated(y * y, r, c, k, 0) + y * evaluated(y * y, r, c, k, 1))
            # The even and odd parts of each piece of each entry, at the positive nodes.
            @table(length, dim, dim, 2 * sz(0) + 32)
            def parts(i: Nat, r: Nat, c: Nat, u: Nat) -> Real:
                s = sp(i)
                q = u % (2 * s)
                k = u // (2 * s) * s
                return sum(node(q - q % 2, 2 * j + q % 2) * entry(r, c, k + (2 * j + q % 2), i) for j in range((min(s, sz(i) - k) + 1 - q % 2) // 2))
            def atNode(i: Nat, r: Nat, c: Nat, a: Nat, q: Nat) -> Real:
                u = a * (2 * sp(i))
                return parts(i, r, c, u + q) + parts(i, r, c, u + (q + 1)) if q % 2 == 0 else parts(i, r, c, u + (q - 1)) - parts(i, r, c, u + q)
            @table(dim, sz(0))
            def state0(r: Nat, k: Nat) -> Real:
                return saved(p, ch, r, k)
            @table(2 * sp(0), dim, ct(0))
            def hat0(q: Nat, c: Nat, a: Nat) -> Real:
                s = sp(0)
                return sum(quad(s, q, j) * state0(c, a * s + j) for j in range(min(2 * s - 1, sz(0) - a * s)))
            @table(dim, 2 * sp(0), ct(0))
            def mixed0(r: Nat, q: Nat, a: Nat) -> Real:
                return sum(atNode(0, r, j % dim, j // dim, q) * hat0(q, j % dim, a + j // dim) for j in range((ct(0) - a) * dim))
            @table(dim, sz(0))
            def image0(r: Nat, k: Nat) -> Real:
                s = sp(0)
                return sum(node(q, k % s) * mixed0(r, q, k // s) for q in range(2 * s)) / den(s)
            @table(dim, sz(0))
            def two0(r: Nat, k: Nat) -> Real:
                return twoDigits(image0(r, k), p, base + 0)
            @table(dim, sz(0))
            def one0(r: Nat, k: Nat) -> Real:
                return rest(two0(r, k), X, per)
            @table(dim, sz(1))
            def state1(r: Nat, k: Nat) -> Real:
                def part(e: Nat) -> Real:
                    j = source(p, base + 0, k, e)
                    return share(p, base + 0, k, e, image0(r, j), two0(r, j), one0(r, j))
                return plus(part(0), part(1), part(2))
            @table(2 * sp(1), dim, ct(1))
            def hat1(q: Nat, c: Nat, a: Nat) -> Real:
                s = sp(1)
                return sum(quad(s, q, j) * state1(c, a * s + j) for j in range(min(2 * s - 1, sz(1) - a * s)))
            @table(dim, 2 * sp(1), ct(1))
            def mixed1(r: Nat, q: Nat, a: Nat) -> Real:
                return sum(atNode(1, r, j % dim, j // dim, q) * hat1(q, j % dim, a + j // dim) for j in range((ct(1) - a) * dim))
            @table(dim, sz(1))
            def image1(r: Nat, k: Nat) -> Real:
                s = sp(1)
                return sum(node(q, k % s) * mixed1(r, q, k // s) for q in range(2 * s)) / den(s)
            @table(dim, sz(1))
            def two1(r: Nat, k: Nat) -> Real:
                return twoDigits(image1(r, k), p, base + 1)
            @table(dim, sz(1))
            def one1(r: Nat, k: Nat) -> Real:
                return rest(two1(r, k), X, per)
            @table(dim, sz(2))
            def state2(r: Nat, k: Nat) -> Real:
                def part(e: Nat) -> Real:
                    j = source(p, base + 1, k, e)
                    return share(p, base + 1, k, e, image1(r, j), two1(r, j), one1(r, j))
                return plus(part(0), part(1), part(2))
            @table(2 * sp(2), dim, ct(2))
            def hat2(q: Nat, c: Nat, a: Nat) -> Real:
                s = sp(2)
                return sum(quad(s, q, j) * state2(c, a * s + j) for j in range(min(2 * s - 1, sz(2) - a * s)))
            @table(dim, 2 * sp(2), ct(2))
            def mixed2(r: Nat, q: Nat, a: Nat) -> Real:
                return sum(atNode(2, r, j % dim, j // dim, q) * hat2(q, j % dim, a + j // dim) for j in range((ct(2) - a) * dim))
            @table(dim, sz(2))
            def image2(r: Nat, k: Nat) -> Real:
                s = sp(2)
                return sum(node(q, k % s) * mixed2(r, q, k // s) for q in range(2 * s)) / den(s)
            @table(dim, sz(2))
            def two2(r: Nat, k: Nat) -> Real:
                return twoDigits(image2(r, k), p, base + 2)
            @table(dim, sz(2))
            def one2(r: Nat, k: Nat) -> Real:
                return rest(two2(r, k), X, per)
            @table(dim, sz(3))
            def state3(r: Nat, k: Nat) -> Real:
                def part(e: Nat) -> Real:
                    j = source(p, base + 2, k, e)
                    return share(p, base + 2, k, e, image2(r, j), two2(r, j), one2(r, j))
                return plus(part(0), part(1), part(2))
            @table(2 * sp(3), dim, ct(3))
            def hat3(q: Nat, c: Nat, a: Nat) -> Real:
                s = sp(3)
                … (2054 more lines like those above)
                return sum(node(q, k % s) * mixed92(r, q, k // s) for q in range(2 * s)) / den(s)
            def state(i: Nat, r: Nat, k: Nat) -> Real:
                return state0(r, k) if i == 0 else state1(r, k) if i == 1 else state2(r, k) if i == 2 else state3(r, k) if i == 3 else state4(r, k) if i == 4 else state5(r, k) if i == 5 else state6(r, k) if i == 6 else state7(r, k) if i == 7 else state8(r, k) if i == 8 else state9(r, k) if i == 9 else state10(r, k) if i == 10 else state11(r, k) if i == 11 else state12(r, k) if i == 12 else state13(r, k) if i == 13 else state14(r, k) if i == 14 else state15(r, k) if i == 15 else state16(r, k) if i == 16 else state17(r, k) if i == 17 else state18(r, k) if i == 18 else state19(r, k) if i == 19 else state20(r, k) if i == 20 else state21(r, k) if i == 21 else state22(r, k) if i == 22 else state23(r, k) if i == 23 else state24(r, k) if i == 24 else state25(r, k) if i == 25 else state26(r, k) if i == 26 else state27(r, k) if i == 27 else state28(r, k) if i == 28 else state29(r, k) if i == 29 else state30(r, k) if i == 30 else state31(r, k) if i == 31 else state32(r, k) if i == 32 else state33(r, k) if i == 33 else state34(r, k) if i == 34 else state35(r, k) if i == 35 else state36(r, k) if i == 36 else state37(r, k) if i == 37 else state38(r, k) if i == 38 else state39(r, k) if i == 39 else state40(r, k) if i == 40 else state41(r, k) if i == 41 else state42(r, k) if i == 42 else state43(r, k) if i == 43 else state44(r, k) if i == 44 else state45(r, k) if i == 45 else state46(r, k) if i == 46 else state47(r, k) if i == 47 else state48(r, k) if i == 48 else state49(r, k) if i == 49 else state50(r, k) if i == 50 else state51(r, k) if i == 51 else state52(r, k) if i == 52 else state53(r, k) if i == 53 else state54(r, k) if i == 54 else state55(r, k) if i == 55 else state56(r, k) if i == 56 else state57(r, k) if i == 57 else state58(r, k) if i == 58 else state59(r, k) if i == 59 else state60(r, k) if i == 60 else state61(r, k) if i == 61 else state62(r, k) if i == 62 else state63(r, k) if i == 63 else state64(r, k) if i == 64 else state65(r, k) if i == 65 else state66(r, k) if i == 66 else state67(r, k) if i == 67 else state68(r, k) if i == 68 else state69(r, k) if i == 69 else state70(r, k) if i == 70 else state71(r, k) if i == 71 else state72(r, k) if i == 72 else state73(r, k) if i == 73 else state74(r, k) if i == 74 else state75(r, k) if i == 75 else state76(r, k) if i == 76 else state77(r, k) if i == 77 else state78(r, k) if i == 78 else state79(r, k) if i == 79 else state80(r, k) if i == 80 else state81(r, k) if i == 81 else state82(r, k) if i == 82 else state83(r, k) if i == 83 else state84(r, k) if i == 84 else state85(r, k) if i == 85 else state86(r, k) if i == 86 else state87(r, k) if i == 87 else state88(r, k) if i == 88 else state89(r, k) if i == 89 else state90(r, k) if i == 90 else state91(r, k) if i == 91 else state92(r, k) if i == 92 else saved(p, ch + 1, r, k)
            def image(i: Nat, r: Nat, k: Nat) -> Real:
                return image0(r, k) if i == 0 else image1(r, k) if i == 1 else image2(r, k) if i == 2 else image3(r, k) if i == 3 else image4(r, k) if i == 4 else image5(r, k) if i == 5 else image6(r, k) if i == 6 else image7(r, k) if i == 7 else image8(r, k) if i == 8 else image9(r, k) if i == 9 else image10(r, k) if i == 10 else image11(r, k) if i == 11 else image12(r, k) if i == 12 else image13(r, k) if i == 13 else image14(r, k) if i == 14 else image15(r, k) if i == 15 else image16(r, k) if i == 16 else image17(r, k) if i == 17 else image18(r, k) if i == 18 else image19(r, k) if i == 19 else image20(r, k) if i == 20 else image21(r, k) if i == 21 else image22(r, k) if i == 22 else image23(r, k) if i == 23 else image24(r, k) if i == 24 else image25(r, k) if i == 25 else image26(r, k) if i == 26 else image27(r, k) if i == 27 else image28(r, k) if i == 28 else image29(r, k) if i == 29 else image30(r, k) if i == 30 else image31(r, k) if i == 31 else image32(r, k) if i == 32 else image33(r, k) if i == 33 else image34(r, k) if i == 34 else image35(r, k) if i == 35 else image36(r, k) if i == 36 else image37(r, k) if i == 37 else image38(r, k) if i == 38 else image39(r, k) if i == 39 else image40(r, k) if i == 40 else image41(r, k) if i == 41 else image42(r, k) if i == 42 else image43(r, k) if i == 43 else image44(r, k) if i == 44 else image45(r, k) if i == 45 else image46(r, k) if i == 46 else image47(r, k) if i == 47 else image48(r, k) if i == 48 else image49(r, k) if i == 49 else image50(r, k) if i == 50 else image51(r, k) if i == 51 else image52(r, k) if i == 52 else image53(r, k) if i == 53 else image54(r, k) if i == 54 else image55(r, k) if i == 55 else image56(r, k) if i == 56 else image57(r, k) if i == 57 else image58(r, k) if i == 58 else image59(r, k) if i == 59 else image60(r, k) if i == 60 else image61(r, k) if i == 61 else image62(r, k) if i == 62 else image63(r, k) if i == 63 else image64(r, k) if i == 64 else image65(r, k) if i == 65 else image66(r, k) if i == 66 else image67(r, k) if i == 67 else image68(r, k) if i == 68 else image69(r, k) if i == 69 else image70(r, k) if i == 70 else image71(r, k) if i == 71 else image72(r, k) if i == 72 else image73(r, k) if i == 73 else image74(r, k) if i == 74 else image75(r, k) if i == 75 else image76(r, k) if i == 76 else image77(r, k) if i == 77 else image78(r, k) if i == 78 else image79(r, k) if i == 79 else image80(r, k) if i == 80 else image81(r, k) if i == 81 else image82(r, k) if i == 82 else image83(r, k) if i == 83 else image84(r, k) if i == 84 else image85(r, k) if i == 85 else image86(r, k) if i == 86 else image87(r, k) if i == 87 else image88(r, k) if i == 88 else image89(r, k) if i == 89 else image90(r, k) if i == 90 else image91(r, k) if i == 91 else image92(r, k)
            def differ(i: Nat, r: Nat, k: Nat) -> Real:
                a = low(p, base + i)
                b = low(p, base + i + 1)
                return ((image(i, r, k - a) if a <= k and k < a + sz(i) else 0) - (state(i + 1, r, k - b) if b <= k and k < b + size(p, base + i + 1) else 0)) * X ** k
            def price(i: Nat) -> Real:
                top = max(low(p, base + i) + sz(i), low(p, base + i + 1) + size(p, base + i + 1))
                return cost(p, base + i + 1,
                    sum(abs(sum(differ(i, r, top - 1 - k) for k in range(top))) for r in range(dim)),
                    sum(abs(state(i, r, k)) for r in range(dim) for k in range(sz(i))),
                    sum(abs(sum(state(i + 1, r, k) * X ** k for k in range(size(p, base + i + 1)))) for r in range(dim)))
            return 1 if all(price(i) <= small for i in range(length)) else 0
        return 1 if all(side == 0 and middle <= ring or chain(middle - 1 - ring if side == 0 else middle + ring) == 1 for side in range(2)) else 0
    return 1 if all(chains <= middle + (7 * a + b) or mirrored(7 * a + b) == 1 for a in range(7) for b in range(7)) else 0
assert all(sector(p) == 1 for p in range(2))

# ---- Part 6. Temple's inequality applies, and its error is below the last decimal place.
margin = 0.45670480131789
places = 334499
assert (0 < margin and margin <= 1 and eta / margin <= margin / 4 and level(0) + margin <= mu(0) and level(1) + margin <= mu(1)
    and level(0) <= level(1) and level(1) <= mu(0) and 4 * (eta / margin) < 1 / real(10) ** places)
```

The certificate's arrays, by value or by size: words: 2575320; first: 2 × 11; negative: 2 × 11 × 12; schedule: 2 × 931 × 5; stepLimb: 2 × 3 × 6 × 6 × 1; liftLimb: 2 × 14 × 6 × 1; kernLimb: 2 × 14 × 6 × 1; mantissa: 75 × 13; exponent: 75 × 13.

## Proof

Comments that start with `-->` or `/->` are Lean's own output: what is new in the first goal and its hypotheses before the next tactic, apart from very long entries. In them, … is a subterm that hasn't changed since that goal or hypothesis was last shown.

```lean
/-! Parity, Barta's inequality and Temple's inequality for the Dicke model. -/
noncomputable section
namespace Dicke
open Finset

abbrev St := ℕ → ℕ → ℝ
def al (n : ℕ) : ℝ := coupling * √((n : ℝ) / atoms)
def be (k : ℕ) : ℝ := √((k : ℝ) * ((atoms : ℝ) + 1 - k))
def dg (n k : ℕ) : ℝ := n + excitation * ((k : ℝ) - (atoms : ℝ) / 2)
def Sp (v : ℕ → ℝ) (k : ℕ) : ℝ := be (k + 1) * v (k + 1) + be k * v (k - 1)
def hop (f : St) (n k : ℕ) : ℝ := al (n + 1) * Sp (f (n + 1)) k + al n * Sp (f (n - 1)) k
/-- `(H - E) f` -/
def Hs (E : ℝ) (f : St) : St := fun n k => (dg n k - E) * f n k + hop f n k
def ip (M : ℕ) (f g : St) : ℝ := ∑ n ∈ range M, ∑ k ∈ range (atoms + 1), f n k * g n k
def Supp (M : ℕ) (f : St) : Prop := ∀ n k, M ≤ n → f n k = 0
def Sector (p : ℕ) (f : St) : Prop := ∀ n k, (n + k) % 2 ≠ p → f n k = 0
def lin (a : ℝ) (f : St) (b : ℝ) (g : St) : St := fun n k => a * f n k + b * g n k

lemma atoms_ge : (1 : ℝ) ≤ atoms := by norm_num [atoms]
lemma coupling_nonneg : 0 ≤ coupling := by norm_num [coupling]
lemma excitation_nonneg : 0 ≤ excitation := by norm_num [excitation]
lemma al_nonneg (n) : 0 ≤ al n := mul_nonneg coupling_nonneg (Real.sqrt_nonneg _)
lemma be_nonneg (k) : 0 ≤ be k := Real.sqrt_nonneg _
@[simp] lemma al_zero : al 0 = 0 := by simp [al]
@[simp] lemma be_zero : be 0 = 0 := by simp [be]
lemma be_top : be (atoms + 1) = 0 := by rw [be, Nat.cast_succ atoms, sub_self, mul_zero, Real.sqrt_zero]

lemma line_symm (c : ℕ → ℝ) (F : ℕ → ℕ → ℝ) (M : ℕ) (h0 : c 0 = 0)
    (hM : c M * (F (M - 1) M - F M (M - 1)) = 0) :
    ∑ n ∈ range M, (c (n + 1) * F n (n + 1) + c n * F n (n - 1)) =
      ∑ n ∈ range M, (c (n + 1) * F (n + 1) n + c n * F (n - 1) n) := by
  rw [← sub_eq_zero, ← hM]
  --> ⊢ … - … = c M * (F (M - 1) M - F M (M - 1))
  clear hM
  induction M with
  --> ⊢ ∑ n ∈ range 0, … - ∑ n ∈ range 0, … = c 0 * (F (0 - 1) 0 - F 0 (0 - 1))
  | zero => simp
  --> ih : ∑ n ∈ range M, (c (n + 1) * F n (n + 1) + c n * F n (n - 1)) - ∑ n ∈ range M, (c (n + 1) * F (n + 1) n + c n * F (n - 1) n) = c M * (F (M - 1) M - F M (M - 1))
  --> ⊢ ∑ n ∈ range (M + 1), … - ∑ n ∈ range (M + 1), … = c (M + 1) * (F (M + 1 - 1) (M + 1) - F (M + 1) (M + 1 - 1))
  | succ M ih => simp only [sum_range_succ, Nat.add_sub_cancel]; /-> ⊢ ∑ n ∈ range M, … + (c (M + 1) * F M (M + 1) + c M * F M (M - 1)) - (∑ n ∈ range M, … + (c (M + 1) * F (M + 1) M + c M * F (M - 1) M)) = c (M + 1) * (F M (M + 1) - F (M + 1) M) -/ linarith

lemma bond_symm (G : ℕ → ℕ → St) (M : ℕ) (h : ∀ n k j, G M k n j = 0 ∧ G n k M j = 0) :
    ∑ n ∈ range M, ∑ k ∈ range (atoms + 1), hop (G n k) n k =
      ∑ n ∈ range M, ∑ k ∈ range (atoms + 1), hop (fun m j => G m j n k) n k := by
  have h1 := line_symm al (fun n m => ∑ k ∈ range (atoms + 1), Sp (G n k m) k) M al_zero
    (by simp [Sp, h])
  --> h1 : ∑ n ∈ range M, (al (n + 1) * ∑ k ∈ range (atoms + 1), Sp (G n k (n + 1)) k + al n * ∑ k ∈ range (atoms + 1), Sp (G n k (n - 1)) k) = ∑ n ∈ range M, (al (n + 1) * ∑ k ∈ range (atoms + 1), Sp (G (n + 1) k n) k + al n * ∑ k ∈ range (atoms + 1), Sp (G (n - 1) k n) k)
  have h2 (n m) : ∑ k ∈ range (atoms + 1), Sp (fun j => G n j m k) k =
      ∑ k ∈ range (atoms + 1), Sp (G n k m) k :=
    (line_symm be (fun k j => G n k m j) _ be_zero (by rw [be_top, zero_mul])).symm
  simp only [hop, sum_add_distrib, ← mul_sum, h2] at h1 ⊢
  --> h1 : ∑ x ∈ range M, al (x + 1) * ∑ k ∈ range (atoms + 1), Sp (G x k (x + 1)) k + ∑ x ∈ range M, al x * ∑ k ∈ range (atoms + 1), Sp (G x k (x - 1)) k = ∑ x ∈ range M, al (x + 1) * ∑ k ∈ range (atoms + 1), Sp (G (x + 1) k x) k + ∑ x ∈ range M, al x * ∑ k ∈ range (atoms + 1), Sp (G (x - 1) k x) k
  --> ⊢ ∑ x ∈ range M, al (x + 1) * ∑ i ∈ range (atoms + 1), Sp (G x i (x + 1)) i + ∑ x ∈ range M, al x * ∑ i ∈ range (atoms + 1), Sp (G x i (x - 1)) i = ∑ x ∈ range M, al (x + 1) * ∑ k ∈ range (atoms + 1), Sp (G (x + 1) k x) k + ∑ x ∈ range M, al x * ∑ k ∈ range (atoms + 1), Sp (G (x - 1) k x) k
  exact h1

lemma ip_comm (M f g) : ip M f g = ip M g f := by simp only [ip, mul_comm]
lemma ip_nonneg (M f) : 0 ≤ ip M f f := sum_nonneg fun _ _ => sum_nonneg fun _ _ => mul_self_nonneg _
lemma ip_lin (M h a f b g) : ip M h (lin a f b g) = a * ip M h f + b * ip M h g := by
  simp only [ip, lin, mul_sum, ← sum_add_distrib]
  --> ⊢ ∑ n ∈ range M, ∑ k ∈ range (atoms + 1), h n k * (a * f n k + b * g n k) = ∑ x ∈ range M, ∑ x_1 ∈ range (atoms + 1), (a * (h x x_1 * f x x_1) + b * (h x x_1 * g x x_1))
  exact sum_congr rfl fun _ _ => sum_congr rfl fun _ _ => by ring
lemma lin_ip (M h a f b g) : ip M (lin a f b g) h = a * ip M f h + b * ip M g h := by
  rw [ip_comm, ip_lin, ip_comm M h, ip_comm M h]
lemma Hs_lin (E a f b g) : Hs E (lin a f b g) = lin a (Hs E f) b (Hs E g) := by
  ext n k; simp only [Hs, lin, hop, Sp]; /-> n k : ℕ  ⊢ (long) -/ ring
lemma ip_Hs (M E f g) : ip M f (Hs E g) = ip M f (Hs 0 g) - E * ip M f g := by
  have : Hs E g = lin 1 (Hs 0 g) (-E) g := by ext n k; simp only [Hs, lin]; /-> n k : ℕ  ⊢ (dg n k - E) * g n k + hop g n k = 1 * ((dg n k - 0) * g n k + hop g n k) + -E * g n k -/ ring
  rw [this, ip_lin]; /-> ⊢ 1 * ip M f (Hs 0 g) + -E * ip M f g = ip M f (Hs 0 g) - E * ip M f g -/ ring
lemma ip_sq (M f g) : ip M f g ^ 2 ≤ ip M f f * ip M g g := by
  simp only [ip, ← sum_product', ← sq]
  --> ⊢ (∑ x ∈ range M ×ˢ range (atoms + 1), f x.1 x.2 * g x.1 x.2) ^ 2 ≤ (∑ x ∈ range M ×ˢ range (atoms + 1), f x.1 x.2 ^ 2) * ∑ x ∈ range M ×ˢ range (atoms + 1), g x.1 x.2 ^ 2
  exact sum_mul_sq_le_sq_mul_sq _ _ _
lemma Supp.lin {M f g} (hf : Supp M f) (hg : Supp M g) (a b) : Supp M (lin a f b g) :=
  fun n k h => by simp [Dicke.lin, hf n k h, hg n k h]
lemma Sector.lin {p f g} (hf : Sector p f) (hg : Sector p g) (a b) : Sector p (lin a f b g) :=
  fun n k h => by simp [Dicke.lin, hf n k h, hg n k h]
lemma Supp.mono {M M' f} (hf : Supp M f) (h : M ≤ M') : Supp M' f := fun n k hn => hf n k (h.trans hn)
lemma Supp.ip {M M' f} (hf : Supp M f) (h : M ≤ M') (g) : ip M' f g = ip M f g :=
  (sum_subset (range_mono h) fun n _ hn => sum_eq_zero fun k _ => by
    --> ⊢ f n k * g n k = 0
    rw [hf n k (by simpa using hn), zero_mul]).symm

lemma Hs_symm {M f g} (hf : Supp M f) (hg : Supp M g) (E) : ip M f (Hs E g) = ip M g (Hs E f) := by
  have := bond_symm (fun n k m j => f n k * g m j) M fun n k j => by simp [hf M _ le_rfl, hg M _ le_rfl]
  --> this : ∑ n ∈ range M, ∑ k ∈ range (atoms + 1), hop (fun m j => f n k * g m j) n k = ∑ n ∈ range M, ∑ k ∈ range (atoms + 1), hop (fun m j => f m j * g n k) n k
  rw [← sub_eq_zero] at this ⊢
  --> this : ∑ n ∈ range M, ∑ k ∈ range (atoms + 1), hop (fun m j => f n k * g m j) n k - ∑ n ∈ range M, ∑ k ∈ range (atoms + 1), hop (fun m j => f m j * g n k) n k = 0
  --> ⊢ ip M f (Hs E g) - ip M g (Hs E f) = 0
  rw [← this]
  --> ⊢ ip M f (Hs E g) - ip M g (Hs E f) = ∑ n ∈ range M, ∑ k ∈ range (atoms + 1), hop (fun m j => f n k * g m j) n k - ∑ n ∈ range M, ∑ k ∈ range (atoms + 1), hop (fun m j => f m j * g n k) n k
  simp only [ip, ← sum_sub_distrib]
  --> ⊢ ∑ x ∈ range M, ∑ x_1 ∈ range (atoms + 1), (f x x_1 * Hs E g x x_1 - g x x_1 * Hs E f x x_1) = ∑ x ∈ range M, ∑ x_1 ∈ range (atoms + 1), (hop (fun m j => f x x_1 * g m j) x x_1 - hop (fun m j => f m j * g x x_1) x x_1)
  exact sum_congr rfl fun _ _ => sum_congr rfl fun _ _ => by simp only [Hs, hop, Sp]; /-> x✝² : x✝³ ∈ range M;  x✝ : x✝¹ ∈ range (atoms + 1)  ⊢ (long) -/ ring

lemma Sector.Hs {p f} (hf : Sector p f) (E) : Sector p (Hs E f) := by
  intro n k h
  --> n k : ℕ;  h : (n + k) % 2 ≠ p  ⊢ Dicke.Hs E f n k = 0
  have h1 (m) (hm : (m + k + 1) % 2 ≠ p) : Sp (f m) k = 0 := by
    rw [Sp, hf m (k + 1) hm]
    --> ⊢ be (k + 1) * 0 + be k * f m (k - 1) = 0
    cases k with
    --> h : (n + 0) % 2 ≠ p;  hm : (m + 0 + 1) % 2 ≠ p  ⊢ be (0 + 1) * 0 + be 0 * f m (0 - 1) = 0
    | zero => simp
    --> h : (n + (k + 1)) % 2 ≠ p;  hm : (m + (k + 1) + 1) % 2 ≠ p
    --> ⊢ be (k + 1 + 1) * 0 + be (k + 1) * f m (k + 1 - 1) = 0
    | succ k => simp [hf m k (by omega)]
  rw [Dicke.Hs, hop, hf n k h, h1 (n + 1) (by omega)]
  --> ⊢ (dg n k - E) * 0 + (al (n + 1) * 0 + al n * Sp (f (n - 1)) k) = 0
  cases n with
  --> h : (0 + k) % 2 ≠ p  ⊢ (dg 0 k - E) * 0 + (al (0 + 1) * 0 + al 0 * Sp (f (0 - 1)) k) = 0
  | zero => simp
  --> h : (n + 1 + k) % 2 ≠ p
  --> ⊢ (dg (n + 1) k - E) * 0 + (al (n + 1 + 1) * 0 + al (n + 1) * Sp (f (n + 1 - 1)) k) = 0
  | succ n => simp [h1 n (by omega)]

lemma Sector.ip {p q f g} (hf : Sector p f) (hg : Sector q g) (h : p ≠ q) (M) : ip M f g = 0 :=
  sum_eq_zero fun n _ => sum_eq_zero fun k _ => by
    --> ⊢ f n k * g n k = 0
    by_cases h1 : (n + k) % 2 = p
    --> h1 : (n + k) % 2 = p
    · rw [hg n k (by omega), mul_zero]
    --> h1 : ¬(n + k) % 2 = p
    · rw [hf n k h1, zero_mul]

/-- `H ≥ μ` on the states of parity `p` that vanish at one site. -/
def Coarse (p : ℕ) (μ : ℝ) (n0 k0 : ℕ) : Prop :=
  ∀ M φ, Supp M φ → Sector p φ → φ n0 k0 = 0 → μ * ip M φ φ ≤ ip M φ (Hs 0 φ)

theorem barta {p μ n0 k0} (f : St) (hf : ∀ n k, 0 < f n k)
    (h : ∀ n k, k < atoms + 1 → (n + k) % 2 = p → (n = n0 ∧ k = k0) ∨ hop f n k ≤ (dg n k - μ) * f n k) :
    Coarse p μ n0 k0 := by
  intro M φ hs hp h0
  --> M : ℕ;  φ : St;  hs : Supp M φ;  hp : Sector p φ;  h0 : φ n0 k0 = 0  ⊢ μ * ip M φ φ ≤ ip M φ (Hs 0 φ)
  let G : ℕ → ℕ → St := fun n k m j => φ n k * φ m j + φ n k ^ 2 / f n k * f m j * (if m = M then 0 else 1)
  have h1 := bond_symm G M fun n k j => by simp [G, hs M _ le_rfl]
  --> h1 : ∑ n ∈ range M, ∑ k ∈ range (atoms + 1), hop (G n k) n k = ∑ n ∈ range M, ∑ k ∈ range (atoms + 1), hop (fun m j => G m j n k) n k
  have mono (u v : St) (huv : ∀ m j, u m j ≤ v m j) (n k) : hop u n k ≤ hop v n k := by
    simp only [hop, Sp]
    --> ⊢ al (n + 1) * (be (k + 1) * u (n + 1) (k + 1) + be k * u (n + 1) (k - 1)) + al n * (be (k + 1) * u (n - 1) (k + 1) + be k * u (n - 1) (k - 1)) ≤ al (n + 1) * (be (k + 1) * v (n + 1) (k + 1) + be k * v (n + 1) (k - 1)) + al n * (be (k + 1) * v (n - 1) (k + 1) + be k * v (n - 1) (k - 1))
    gcongr <;> first | exact al_nonneg _ | exact be_nonneg _ | exact huv _ _
  have h2 (n k m j) : 0 ≤ G n k m j + G m j n k := by
    by_cases hn : n = M
    --> hn : n = M
    · simp [G, hn, hs M _ le_rfl]
    --> hn : ¬n = M
    by_cases hm : m = M
    --> hm : m = M
    · simp [G, hm, hs M _ le_rfl]
    --> hm : ¬m = M
    have a := hf n k
    --> a : 0 < f n k
    have b := hf m j
    --> b : 0 < f m j
    have : G n k m j + G m j n k = (φ n k * f m j + φ m j * f n k) ^ 2 / (f n k * f m j) := by
      simp only [G, hn, hm, if_false]; field_simp; /-> ⊢ φ n k * f m j * (φ m j * f n k + φ n k * f m j) + φ m j * f n k * (φ n k * f m j + φ m j * f n k) = (φ n k * f m j + φ m j * f n k) ^ 2 -/ ring
    rw [this]; /-> ⊢ 0 ≤ (φ n k * f m j + φ m j * f n k) ^ 2 / (f n k * f m j) -/ positivity
  have h3 : 0 ≤ ∑ n ∈ range M, ∑ k ∈ range (atoms + 1), (hop (G n k) n k + hop (fun m j => G m j n k) n k) :=
    sum_nonneg fun n _ => sum_nonneg fun k _ => by
      --> n : ℕ;  x✝¹ : n ∈ range M;  k : ℕ;  x✝ : k ∈ range (atoms + 1)
      --> ⊢ 0 ≤ hop (G n k) n k + hop (fun m j => G m j n k) n k
      have := mono _ _ (h2 n k) n k
      --> this : hop (fun m j => 0) n k ≤ hop (fun m j => G n k m j + G m j n k) n k
      simp only [hop, Sp] at this ⊢; linarith
  have h4 : ∑ n ∈ range M, ∑ k ∈ range (atoms + 1), hop (G n k) n k ≤ ip M φ (Hs μ φ) :=
    sum_le_sum fun n _ => sum_le_sum fun k hk => by
      --> n : ℕ;  x✝ : n ∈ range M;  k : ℕ;  hk : k ∈ range (atoms + 1)  ⊢ hop (G n k) n k ≤ φ n k * Hs μ φ n k
      by_cases hz : φ n k = 0
      --> hz : φ n k = 0
      · simp [G, hz, hop, Sp]
      --> hz : ¬φ n k = 0
      have a := hf n k
      --> a : 0 < f n k
      have b := (h n k (mem_range.1 hk) (by by_contra c; exact hz (hp n k c))).resolve_left
        (by rintro ⟨rfl, rfl⟩; /-> h : ∀ (n_1 k_1 : ℕ), k_1 < atoms + 1 → (n_1 + k_1) % 2 = p → n_1 = n ∧ k_1 = k ∨ hop f n_1 k_1 ≤ (dg n_1 k_1 - μ) * f n_1 k_1;  h0 : φ n k = 0  ⊢ False -/ exact hz h0)
      --> b : hop f n k ≤ (dg n k - μ) * f n k
      calc _ ≤ hop (fun m j => φ n k * φ m j + φ n k ^ 2 / f n k * f m j * 1) n k :=
            mono _ _ (fun m j => by
              --> m j : ℕ  ⊢ G n k m j ≤ φ n k * φ m j + φ n k ^ 2 / f n k * f m j * 1
              have := hf m j
              --> this : 0 < f m j
              simp only [G]; gcongr; split_ifs <;> norm_num) n k
        _ = φ n k * hop φ n k + φ n k ^ 2 / f n k * hop f n k := by simp only [hop, Sp]; ring
        _ ≤ φ n k * hop φ n k + φ n k ^ 2 / f n k * ((dg n k - μ) * f n k) := by gcongr
        _ = _ := by simp only [Hs]; field_simp; /-> ⊢ hop φ n k + φ n k * (dg n k - μ) = φ n k * (dg n k - μ) + hop φ n k -/ ring
  simp only [sum_add_distrib] at h3
  --> h3 : 0 ≤ ∑ x ∈ range M, ∑ x_1 ∈ range (atoms + 1), hop (G x x_1) x x_1 + ∑ x ∈ range M, ∑ x_1 ∈ range (atoms + 1), hop (fun m j => G m j x x_1) x x_1
  rw [ip_Hs] at h4
  --> h4 : ∑ n ∈ range M, ∑ k ∈ range (atoms + 1), hop (G n k) n k ≤ ip M φ (Hs 0 φ) - μ * ip M φ φ
  linarith

lemma tail_bound {μ : ℝ} {n k : ℕ} (hk : k < atoms + 1)
    (h : 4 * coupling ^ 2 * ((atoms : ℝ) + 1) ^ 2 / atoms + excitation * atoms + 2 * μ + 1 ≤ n) :
    (al (n + 1) + al n) * (be (k + 1) + be k) ≤ dg n k - μ := by
  have hN := atoms_ge
  --> hN : 1 ≤ ↑atoms
  have hb (k) : be k ≤ ((atoms : ℝ) + 1) / 2 :=
    Real.sqrt_le_iff.2 ⟨by positivity, by generalize (atoms : ℝ) = a; /-> hk : k✝ < atoms + 1;  a : ℝ  ⊢ ↑k * (a + 1 - ↑k) ≤ ((a + 1) / 2) ^ 2 -/ nlinarith [sq_nonneg (a + 1 - 2 * k)]⟩
  have ha : al n ≤ al (n + 1) := by
    have := coupling_nonneg
    --> this : 0 ≤ coupling
    unfold al; gcongr; /-> ⊢ n ≤ n + 1 -/ omega
  have h1 : (al (n + 1) + al n) * (be (k + 1) + be k) ≤ (2 * al (n + 1)) * ((atoms : ℝ) + 1) :=
    mul_le_mul (by linarith) ((add_le_add (hb _) (hb _)).trans (add_halves _).le) (add_nonneg (be_nonneg _) (be_nonneg _))
      (by linarith [al_nonneg (n + 1)])
  have h2 : al (n + 1) = coupling * √((n : ℝ) + 1) / √(atoms : ℝ) := by
    rw [al, Real.sqrt_div (by positivity), Nat.cast_succ n]; /-> ⊢ coupling * (√(↑n + 1) / √↑atoms) = coupling * √(↑n + 1) / √↑atoms -/ ring
  have h3 : (coupling * ((atoms : ℝ) + 1) / √(atoms : ℝ)) ^ 2 * 4 = 4 * coupling ^ 2 * ((atoms : ℝ) + 1) ^ 2 / atoms := by
    rw [div_pow, Real.sq_sqrt (by positivity)]; /-> ⊢ (coupling * (↑atoms + 1)) ^ 2 / ↑atoms * 4 = 4 * coupling ^ 2 * (↑atoms + 1) ^ 2 / ↑atoms -/ ring
  have h4 := Real.sq_sqrt (show (0 : ℝ) ≤ n + 1 by positivity)
  --> h4 : √(↑n + 1) ^ 2 = ↑n + 1
  have h5 := sq_nonneg (√((n : ℝ) + 1) - 2 * (coupling * ((atoms : ℝ) + 1) / √(atoms : ℝ)))
  --> h5 : 0 ≤ (√(↑n + 1) - 2 * (coupling * (↑atoms + 1) / √↑atoms)) ^ 2
  have h6 := mul_nonneg excitation_nonneg (Nat.cast_nonneg (α := ℝ) k)
  --> h6 : 0 ≤ excitation * ↑k
  refine h1.trans ?_
  --> ⊢ 2 * al (n + 1) * (↑atoms + 1) ≤ dg n k - μ
  rw [h2, dg]
  --> ⊢ 2 * (coupling * √(↑n + 1) / √↑atoms) * (↑atoms + 1) ≤ ↑n + excitation * (↑k - ↑atoms / 2) - μ
  generalize (atoms : ℝ) = a at *
  --> a : ℝ;  h : 4 * coupling ^ 2 * (a + 1) ^ 2 / a + excitation * a + 2 * μ + 1 ≤ ↑n;  hN : 1 ≤ a
  --> hb : ∀ (k : ℕ), be k ≤ (a + 1) / 2
  --> h1 : (al (n + 1) + al n) * (be (k + 1) + be k) ≤ 2 * al (n + 1) * (a + 1)
  --> h2 : al (n + 1) = coupling * √(↑n + 1) / √a
  --> h3 : (coupling * (a + 1) / √a) ^ 2 * 4 = 4 * coupling ^ 2 * (a + 1) ^ 2 / a
  --> h5 : 0 ≤ (√(↑n + 1) - 2 * (coupling * (a + 1) / √a)) ^ 2
  --> ⊢ 2 * (coupling * √(↑n + 1) / √a) * (a + 1) ≤ ↑n + excitation * (↑k - a / 2) - μ
  linear_combination (h5 + h + h3 + h4) / 2 + h6

/-- A normalized state of parity `p` that almost has the energy `E`. -/
structure Trial (p M : ℕ) (E η : ℝ) (ψ : St) : Prop where
  supp : Supp M ψ
  sector : Sector p ψ
  norm : ip M ψ ψ = 1
  mean : |ip M ψ (Hs E ψ)| ≤ η
  resid : ip M (Hs E ψ) (Hs E ψ) ≤ η

def Fine (p : ℕ) (E η : ℝ) : Prop := ∃ ψ M0, ∀ M, M0 ≤ M → Trial p M E η ψ

lemma fine_of {p M E η ψ} (hs : Supp M ψ) (hp : Sector p ψ) (h0 : 0 < ip (M + 1) ψ ψ)
    (h1 : |ip (M + 1) ψ (Hs E ψ)| ≤ η * ip (M + 1) ψ ψ)
    (h2 : ip (M + 1) (Hs E ψ) (Hs E ψ) ≤ η * ip (M + 1) ψ ψ) : Fine p E η := by
  obtain ⟨c, hc⟩ : ∃ c : ℝ, c * c = (ip (M + 1) ψ ψ)⁻¹ := ⟨_, Real.mul_self_sqrt (by positivity)⟩
  refine ⟨lin c ψ 0 ψ, M + 1, fun M' hM => ?_⟩
  --> M' : ℕ;  hM : M + 1 ≤ M'  ⊢ Trial p M' E η (lin c ψ 0 ψ)
  have s1 := hs.mono M.le_succ
  --> s1 : Supp M.succ ψ
  have s2 : Supp (M + 1) (Hs E ψ) := fun n k h => by
    --> n k : ℕ;  h : M + 1 ≤ n  ⊢ Hs E ψ n k = 0
    simp [Hs, hop, Sp, hs n _ (by omega), hs (n + 1) _ (by omega), hs (n - 1) _ (by omega)]
  have e (f g) : ip M' (lin c f 0 f) (lin c g 0 g) = ip M' f g / ip (M + 1) ψ ψ := by
    simp only [ip_lin, lin_ip, div_eq_mul_inv, ← hc]; /-> ⊢ c * (c * ip M' f g + 0 * ip M' f g) + 0 * (c * ip M' f g + 0 * ip M' f g) = ip M' f g * (c * c) -/ ring
  refine ⟨(s1.lin s1 _ _).mono hM, hp.lin hp _ _, ?_, ?_, ?_⟩
  --> ⊢ ip M' (lin c ψ 0 ψ) (lin c ψ 0 ψ) = 1
  · rw [e, s1.ip hM, div_self h0.ne']
  --> ⊢ |ip M' (lin c ψ 0 ψ) (Hs E (lin c ψ 0 ψ))| ≤ η
  · rwa [Hs_lin, e, s1.ip hM, abs_div, abs_of_pos h0, div_le_iff₀ h0]
  --> ⊢ ip M' (Hs E (lin c ψ 0 ψ)) (Hs E (lin c ψ 0 ψ)) ≤ η
  · rwa [Hs_lin, e, s2.ip hM, div_le_iff₀ h0]

lemma Trial.nonneg {p M E η ψ} (T : Trial p M E η ψ) : 0 ≤ η := (abs_nonneg _).trans T.mean

lemma Trial.cross {p M E η ψ} (T : Trial p M E η ψ) (φ) : ip M φ (Hs E ψ) ^ 2 ≤ ip M φ φ * η :=
  (ip_sq _ _ _).trans (mul_le_mul_of_nonneg_left T.resid (ip_nonneg _ _))

/-- States orthogonal to the trial state are almost above `μ`. -/
lemma perp_bound {p M E η ψ μ n0 k0 Δ} (T : Trial p M E η ψ) (C : Coarse p μ n0 k0) (hΔ : 0 < Δ)
    (hη : η ≤ Δ / 2) (hμ : E + Δ ≤ μ) {φ} (hs : Supp M φ) (hp : Sector p φ) (ho : ip M ψ φ = 0) :
    (μ - 2 * (η / Δ)) * ip M φ φ ≤ ip M φ (Hs 0 φ) := by
  have hm := abs_le.1 T.mean
  --> hm : -η ≤ ip M ψ (Hs E ψ) ∧ ip M ψ (Hs E ψ) ≤ η
  have hne : ψ n0 k0 ≠ 0 := fun h => by
    --> h : ψ n0 k0 = 0  ⊢ False
    have := C M ψ T.supp T.sector h
    --> this : μ * ip M ψ ψ ≤ ip M ψ (Hs 0 ψ)
    rw [ip_Hs, T.norm] at hm
    --> hm : -η ≤ ip M ψ (Hs 0 ψ) - E * 1 ∧ ip M ψ (Hs 0 ψ) - E * 1 ≤ η
    rw [T.norm] at this
    --> this : μ * 1 ≤ ip M ψ (Hs 0 ψ)
    linarith
  obtain ⟨t, ht⟩ : ∃ t, lin 1 φ t ψ n0 k0 = 0 := ⟨-φ n0 k0 / ψ n0 k0, by simp [lin, hne]⟩
  have h := C M _ (hs.lin T.supp 1 t) (hp.lin T.sector 1 t) ht
  --> h : μ * ip M (lin 1 φ t ψ) (lin 1 φ t ψ) ≤ ip M (lin 1 φ t ψ) (Hs 0 (lin 1 φ t ψ))
  have h1 : (μ - E) * ip M (lin 1 φ t ψ) (lin 1 φ t ψ) ≤ ip M (lin 1 φ t ψ) (Hs E (lin 1 φ t ψ)) := by
    rw [ip_Hs]; /-> ⊢ … ≤ ip M (lin 1 φ t ψ) (Hs 0 (lin 1 φ t ψ)) - E * ip M (lin 1 φ t ψ) (lin 1 φ t ψ) -/ linarith
  simp only [Hs_lin, ip_lin, lin_ip, ip_comm M φ ψ, ho, T.norm, Hs_symm T.supp hs, ip_Hs M E φ φ] at h1
  --> h1 : (μ - E) * (1 * (1 * ip M φ φ + t * 0) + t * (1 * 0 + t * 1)) ≤ 1 * (1 * (ip M φ (Hs 0 φ) - E * ip M φ φ) + t * ip M φ (Hs E ψ)) + t * (1 * ip M φ (Hs E ψ) + t * ip M ψ (Hs E ψ))
  have h2 : 2 * t * ip M φ (Hs E ψ) - t ^ 2 * (Δ / 2) ≤ 2 * ip M φ φ * η / Δ := by
    rw [le_div_iff₀ hΔ]
    --> ⊢ (2 * t * ip M φ (Hs E ψ) - t ^ 2 * (Δ / 2)) * Δ ≤ 2 * ip M φ φ * η
    nlinarith [T.cross φ, sq_nonneg (t * Δ - 2 * ip M φ (Hs E ψ))]
  have h3 := mul_le_mul_of_nonneg_left (show Δ / 2 ≤ μ - E - ip M ψ (Hs E ψ) by linarith) (sq_nonneg t)
  --> h3 : t ^ 2 * (Δ / 2) ≤ t ^ 2 * (μ - E - ip M ψ (Hs E ψ))
  linear_combination h1 + h2 + h3

/-- Temple's inequality. -/
lemma temple {p M E η ψ μ n0 k0 Δ} (T : Trial p M E η ψ) (C : Coarse p μ n0 k0) (hΔ : 0 < Δ)
    (hη : η ≤ Δ / 2) (hη' : η / Δ ≤ Δ / 4) (hμ : E + Δ ≤ μ) {φ} (hs : Supp M φ) (hp : Sector p φ) :
    (E - η - 2 * (η / Δ)) * ip M φ φ ≤ ip M φ (Hs 0 φ) := by
  obtain ⟨t, χ, sχ, pχ, ho, rfl⟩ : ∃ t χ, Supp M χ ∧ Sector p χ ∧ ip M ψ χ = 0 ∧ φ = lin 1 χ t ψ :=
    ⟨ip M ψ φ, lin 1 φ (-ip M ψ φ) ψ, hs.lin T.supp _ _, hp.lin T.sector _ _, by simp [ip_lin, T.norm],
      by ext n k; /-> n k : ℕ  ⊢ φ n k = lin 1 (lin 1 φ (-ip M ψ φ) ψ) (ip M ψ φ) ψ n k -/ simp [lin]⟩
  --> ⊢ (E - η - 2 * (η / Δ)) * ip M (lin 1 χ t ψ) (lin 1 χ t ψ) ≤ ip M (lin 1 χ t ψ) (Hs 0 (lin 1 χ t ψ))
  have h := perp_bound T C hΔ hη hμ sχ pχ ho
  --> h : (μ - 2 * (η / Δ)) * ip M χ χ ≤ ip M χ (Hs 0 χ)
  suffices 0 ≤ ip M (lin 1 χ t ψ) (Hs E (lin 1 χ t ψ)) + (η + 2 * (η / Δ)) * ip M (lin 1 χ t ψ) (lin 1 χ t ψ) by
    --> this : 0 ≤ ip M (lin 1 χ t ψ) (Hs E (lin 1 χ t ψ)) + (η + 2 * (η / Δ)) * ip M (lin 1 χ t ψ) (lin 1 χ t ψ)
    rw [ip_Hs] at this; /-> this : 0 ≤ ip M (lin 1 χ t ψ) (Hs 0 (lin 1 χ t ψ)) - E * ip M (lin 1 χ t ψ) (lin 1 χ t ψ) + … -/ linarith
  simp only [Hs_lin, ip_lin, lin_ip, ip_comm M χ ψ, ho, T.norm, Hs_symm T.supp sχ, ip_Hs M E χ χ]
  --> ⊢ 0 ≤ 1 * (1 * (ip M χ (Hs 0 χ) - E * ip M χ χ) + t * ip M χ (Hs E ψ)) + t * (1 * ip M χ (Hs E ψ) + t * ip M ψ (Hs E ψ)) + (η + 2 * (η / Δ)) * (1 * (1 * ip M χ χ + t * 0) + t * (1 * 0 + t * 1))
  have h0 := T.nonneg
  --> h0 : 0 ≤ η
  have hχ := ip_nonneg M χ
  --> hχ : 0 ≤ ip M χ χ
  have h1 := mul_le_mul_of_nonneg_left (abs_le.1 T.mean).1 (sq_nonneg t)
  --> h1 : t ^ 2 * -η ≤ t ^ 2 * ip M ψ (Hs E ψ)
  have h2 := mul_le_mul_of_nonneg_left (show Δ / 2 ≤ μ - E + η by linarith) hχ
  --> h2 : ip M χ χ * (Δ / 2) ≤ ip M χ χ * (μ - E + η)
  have h3 : |2 * t * ip M χ (Hs E ψ)| ≤ ip M χ χ * (Δ / 2) + t ^ 2 * (2 * (η / Δ)) := by
    refine abs_le_of_sq_le_sq ?_ (by positivity)
    --> ⊢ (2 * t * ip M χ (Hs E ψ)) ^ 2 ≤ (ip M χ χ * (Δ / 2) + t ^ 2 * (2 * (η / Δ))) ^ 2
    have a := mul_le_mul_of_nonneg_left (T.cross χ) (sq_nonneg t)
    --> a : t ^ 2 * ip M χ (Hs E ψ) ^ 2 ≤ t ^ 2 * (ip M χ χ * η)
    have b := sq_nonneg (ip M χ χ * (Δ / 2) - t ^ 2 * (2 * (η / Δ)))
    --> b : 0 ≤ (ip M χ χ * (Δ / 2) - t ^ 2 * (2 * (η / Δ))) ^ 2
    have c : η = η / Δ * Δ := by field_simp
    linear_combination 4 * a + b + 4 * t ^ 2 * ip M χ χ * c
  linear_combination h + h1 + h2 + (abs_le.1 h3).1

/-! The connection with the problem's wavefunctions. -/

def Same (φ : Wavefunction) (f : St) : Prop := ∀ n k, φ n k = f n k.val

lemma exists_st (φ : Wavefunction) : ∃ f M, Same φ f ∧ Supp M f := by
  obtain ⟨M, hM⟩ := φ.support.exists_nat_subset_range
  --> M : ℕ;  hM : φ.support ⊆ range M
  refine ⟨fun n k => if h : k < atoms + 1 then φ n ⟨k, h⟩ else 0, M, fun n k => by simp only [k.2, dite_true], fun n k h => ?_⟩
  --> n k : ℕ;  h : M ≤ n  ⊢ (fun n k => if h : k < atoms + 1 then φ n ⟨k, h⟩ else 0) n k = 0
  have : φ n = 0 := Finsupp.notMem_support_iff.1 fun c => by have := mem_range.1 (hM c); /-> c : n ∈ φ.support;  this : n < M  ⊢ False -/ omega
  simp [this]

lemma exists_wave {M f} (h : Supp M f) : ∃ φ, Same φ f :=
  ⟨Finsupp.onFinset (range M) (fun n k => f n k.val) fun n hn => mem_range.2 (by
    --> ⊢ n < M
    by_contra c; exact hn (funext fun k => h n k (by omega))), fun _ _ => rfl⟩

lemma Same.sum {M φ f} (h : Same φ f) (hs : Supp M f) (F : ℕ → ℝ) (hF : ∀ n, φ n = 0 → F n = 0) :
    ∑ n ∈ φ.support, F n = ∑ n ∈ range M, F n :=
  sum_subset (fun n hn => mem_range.2 (by
    --> ⊢ n < M
    by_contra c; /-> c : ¬n < M  ⊢ False -/ exact Finsupp.mem_support_iff.1 hn (funext fun k => (h n k).trans (hs n k (by omega)))))
    fun n _ hn => hF n (Finsupp.notMem_support_iff.1 hn)

lemma Same.overlap {M φ f χ g} (h : Same φ f) (h' : Same χ g) (hs : Supp M f) : overlap φ χ = ip M f g := by
  rw [_root_.overlap, h.sum hs _ fun n hn => by simp [hn]]
  --> ⊢ ∑ n ∈ range M, φ n ⬝ᵥ χ n = ip M f g
  exact sum_congr rfl fun n _ => by simp only [dotProduct, h n, h' n, sum_range]

lemma raising_dot (u v : ℕ → ℝ) :
    (fun k : Fin (atoms + 1) => u k) ⬝ᵥ raising *ᵥ (fun k => v k) = ∑ k ∈ range (atoms + 1), be (k + 1) * (u (k + 1) * v k) := by
  simp only [dotProduct, Matrix.mulVec, mul_sum]
  --> ⊢ ∑ x, ∑ i, u ↑x * (raising x i * v ↑i) = ∑ k ∈ range (atoms + 1), be (k + 1) * (u (k + 1) * v k)
  rw [sum_comm, sum_range]
  --> ⊢ ∑ y, ∑ x, u ↑x * (raising x y * v ↑y) = ∑ i, be (↑i + 1) * (u (↑i + 1) * v ↑i)
  refine sum_congr rfl fun k _ => ?_
  --> k : Fin (atoms + 1);  x✝ : k ∈ univ
  --> ⊢ ∑ x, u ↑x * (raising x k * v ↑k) = be (↑k + 1) * (u (↑k + 1) * v ↑k)
  have e : √((k.val + 1) * (atoms - k.val : ℝ)) = be (k + 1) := by rw [be, Nat.cast_succ k.val]; congr 1; /-> ⊢ (↑↑k + 1) * (↑atoms - ↑↑k) = (↑↑k + 1) * (↑atoms + 1 - (↑↑k + 1)) -/ ring
  simp only [raising, Matrix.of_apply, e]
  --> ⊢ ∑ x, u ↑x * ((if ↑x = ↑k + 1 then be (↑k + 1) else 0) * v ↑k) = be (↑k + 1) * (u (↑k + 1) * v ↑k)
  rw [← sum_range fun j => u j * ((if j = k.val + 1 then be (k + 1) else 0) * v k), sum_eq_single (k.val + 1)]
  --> ⊢ u (↑k + 1) * ((if ↑k + 1 = ↑k + 1 then be (↑k + 1) else 0) * v ↑k) = be (↑k + 1) * (u (↑k + 1) * v ↑k)
  · rw [if_pos rfl]; /-> ⊢ u (↑k + 1) * (be (↑k + 1) * v ↑k) = be (↑k + 1) * (u (↑k + 1) * v ↑k) -/ ring
  --> ⊢ ∀ b ∈ range (atoms + 1), b ≠ ↑k + 1 → u b * ((if b = ↑k + 1 then be (↑k + 1) else 0) * v ↑k) = 0
  · intro j _ hj; /-> j : ℕ;  a✝ : j ∈ range (atoms + 1);  hj : j ≠ ↑k + 1  ⊢ u j * ((if j = ↑k + 1 then be (↑k + 1) else 0) * v ↑k) = 0 -/ simp [hj]
  --> ⊢ ↑k + 1 ∉ range (atoms + 1) → u (↑k + 1) * ((if ↑k + 1 = ↑k + 1 then be (↑k + 1) else 0) * v ↑k) = 0
  · intro hk
    --> hk : ↑k + 1 ∉ range (atoms + 1)
    have : k.val = atoms := by have := k.2; rw [mem_range] at hk; /-> hk : ¬↑k + 1 < atoms + 1;  this : ↑k < atoms + 1 -/ omega
    rw [this, be_top]; /-> ⊢ u (atoms + 1) * ((if atoms + 1 = atoms + 1 then 0 else 0) * v atoms) = 0 -/ simp

lemma line_fold (c : ℕ → ℝ) (F : ℕ → ℕ → ℝ) (M : ℕ) (h0 : c 0 = 0) (hM : c M * F M (M - 1) = 0) :
    ∑ n ∈ range M, c n * F n (n - 1) = ∑ n ∈ range M, c (n + 1) * F (n + 1) n := by
  have := (sum_range_succ (fun n => c n * F n (n - 1)) M).symm.trans (sum_range_succ' _ M)
  --> this : ∑ x ∈ range M, c x * F x (x - 1) + c M * F M (M - 1) = ∑ k ∈ range M, c (k + 1) * F (k + 1) (k + 1 - 1) + c 0 * F 0 (0 - 1)
  simpa only [hM, h0, zero_mul, add_zero, Nat.add_sub_cancel] using this

lemma Same.energy {M φ f} (h : Same φ f) (hs : Supp M f) : energy φ = ip M f (Hs 0 f) := by
  rw [_root_.energy, h.sum hs _ fun n hn => by simp [hn]]
  --> ⊢ ∑ n ∈ range M, (∑ k, (↑n + excitation * (↑↑k - ↑atoms / 2)) * φ n k ^ 2 + 2 * coupling * √((↑n + 1) / ↑atoms) * φ n ⬝ᵥ (raising + raisingᵀ) *ᵥ φ (n + 1)) = ip M f (Hs 0 f)
  let F (n m) := ∑ k ∈ range (atoms + 1), f n k * Sp (f m) k
  have h1 (n m) : F n m = ∑ k ∈ range (atoms + 1), be (k + 1) * (f n (k + 1) * f m k) +
      ∑ k ∈ range (atoms + 1), be (k + 1) * (f m (k + 1) * f n k) := by
    rw [← line_fold be (fun k j => f n k * f m j) _ be_zero (by rw [be_top, zero_mul]), ← sum_add_distrib]
    --> ⊢ F n m = ∑ x ∈ range (atoms + 1), (be x * (f n x * f m (x - 1)) + be (x + 1) * (f m (x + 1) * f n x))
    exact sum_congr rfl fun k _ => by rw [Sp]; /-> k : ℕ;  x✝ : k ∈ range (atoms + 1)  ⊢ f n k * (be (k + 1) * f m (k + 1) + be k * f m (k - 1)) = be k * (f n k * f m (k - 1)) + be (k + 1) * (f m (k + 1) * f n k) -/ ring
  have h2 (n m) : φ n ⬝ᵥ (raising + raisingᵀ) *ᵥ φ m = F n m := by
    rw [Matrix.add_mulVec, dotProduct_add, Matrix.dotProduct_mulVec _ raisingᵀ, Matrix.vecMul_transpose,
      dotProduct_comm _ (φ m), funext (h n), funext (h m), raising_dot, raising_dot, h1]
  have h3 := line_fold al F M al_zero (by simp [F, hs M _ le_rfl])
  --> h3 : ∑ n ∈ range M, al n * F n (n - 1) = ∑ n ∈ range M, al (n + 1) * F (n + 1) n
  have h4 : ip M f (Hs 0 f) = ∑ n ∈ range M, (∑ k ∈ range (atoms + 1), dg n k * f n k ^ 2 + al (n + 1) * F n (n + 1)) +
      ∑ n ∈ range M, al n * F n (n - 1) := by
    simp only [F, mul_sum, ← sum_add_distrib]
    --> ⊢ ip M f (Hs 0 f) = ∑ x ∈ range M, ∑ x_1 ∈ range (atoms + 1), (dg x x_1 * f x x_1 ^ 2 + al (x + 1) * (f x x_1 * Sp (f (x + 1)) x_1) + al x * (f x x_1 * Sp (f (x - 1)) x_1))
    exact sum_congr rfl fun _ _ => sum_congr rfl fun _ _ => by simp only [Hs, hop]; /-> x✝² : x✝³ ∈ range M;  x✝ : x✝¹ ∈ range (atoms + 1)  ⊢ f x✝³ x✝¹ * ((dg x✝³ x✝¹ - 0) * f x✝³ x✝¹ + (al (x✝³ + 1) * Sp (f (x✝³ + 1)) x✝¹ + al x✝³ * Sp (f (x✝³ - 1)) x✝¹)) = dg x✝³ x✝¹ * f x✝³ x✝¹ ^ 2 + al (x✝³ + 1) * (f x✝³ x✝¹ * Sp (f (x✝³ + 1)) x✝¹) + al x✝³ * (f x✝³ x✝¹ * Sp (f (x✝³ - 1)) x✝¹) -/ ring
  rw [h4, h3, ← sum_add_distrib]
  --> ⊢ … = ∑ x ∈ range M, (∑ k ∈ range (atoms + 1), dg x k * f x k ^ 2 + al (x + 1) * F x (x + 1) + al (x + 1) * F (x + 1) x)
  refine sum_congr rfl fun n _ => ?_
  --> n : ℕ;  x✝ : n ∈ range M
  --> ⊢ … + … = ∑ k ∈ range (atoms + 1), dg n k * f n k ^ 2 + al (n + 1) * F n (n + 1) + al (n + 1) * F (n + 1) n
  rw [h2, show F (n + 1) n = F n (n + 1) by rw [h1, h1, add_comm], sum_range, al, Nat.cast_succ n]
  --> ⊢ … + 2 * coupling * √((↑n + 1) / ↑atoms) * F n (n + 1) = ∑ i, dg n ↑i * f n ↑i ^ 2 + coupling * √((↑n + 1) / ↑atoms) * F n (n + 1) + coupling * √((↑n + 1) / ↑atoms) * F n (n + 1)
  simp only [h n, dg]
  --> ⊢ ∑ x, (↑n + excitation * (↑↑x - ↑atoms / 2)) * f n ↑x ^ 2 + … = ∑ x, (↑n + excitation * (↑↑x - ↑atoms / 2)) * f n ↑x ^ 2 + … + …
  ring

lemma mix {M f g} (hf : Sector 0 f) (hg : Sector 1 g) (a b : ℝ) :
    ip M (lin a f b g) (lin a f b g) = a ^ 2 * ip M f f + b ^ 2 * ip M g g ∧
    ip M (lin a f b g) (Hs 0 (lin a f b g)) = a ^ 2 * ip M f (Hs 0 f) + b ^ 2 * ip M g (Hs 0 g) := by
  simp only [Hs_lin, ip_lin, lin_ip, hf.ip hg (by omega), hg.ip hf (by omega), hf.ip (hg.Hs 0) (by omega),
    hg.ip (hf.Hs 0) (by omega)]
  --> ⊢ a * (a * ip M f f + b * 0) + b * (a * 0 + b * ip M g g) = a ^ 2 * ip M f f + b ^ 2 * ip M g g ∧ a * (a * ip M f (Hs 0 f) + b * 0) + b * (a * 0 + b * ip M g (Hs 0 g)) = …
  constructor <;> ring

lemma Supp.split {M φ} (h : Supp M φ) : ∃ f g, Supp M f ∧ Supp M g ∧ Sector 0 f ∧ Sector 1 g ∧ φ = Dicke.lin 1 f 1 g := by
  refine ⟨fun n k => if (n + k) % 2 = 0 then φ n k else 0, fun n k => if (n + k) % 2 = 1 then φ n k else 0,
    fun n k hn => by simp [h n k hn], fun n k hn => by simp [h n k hn], fun n k hn => if_neg hn, fun n k hn => if_neg hn, ?_⟩
  --> ⊢ φ = Dicke.lin 1 (fun n k => if (n + k) % 2 = 0 then φ n k else 0) 1 fun n k => if (n + k) % 2 = 1 then φ n k else 0
  ext n k
  --> n k : ℕ  ⊢ φ n k = Dicke.lin 1 … 1 (fun n k => …) n k
  rcases Nat.mod_two_eq_zero_or_one (n + k) with e | e <;> simp [Dicke.lin, e]

theorem finish {μ E : ℕ → ℝ} {pin : ℕ → ℕ → ℕ} {η lo hi : ℝ}
    (hc : ∀ p < 2, Coarse p (μ p) (pin p 0) (pin p 1)) (hf : ∀ p < 2, Fine p (E p) η) (Δ L : ℝ)
    (hΔ : 0 < Δ) (hΔ1 : Δ ≤ 1) (hη' : η / Δ ≤ Δ / 4) (h0 : E 0 + Δ ≤ μ 0) (hL : L ≤ μ 0)
    (h1 : (E 1 + Δ ≤ μ 1 ∧ L ≤ E 1) ∨ ((pin 1 0 + pin 1 1) % 2 = 0 ∧ L ≤ μ 1))
    (hlo : lo + 4 * (η / Δ) ≤ L - E 0) (hhi : max (E 0) (E 1) - min (E 0) L + 4 * (η / Δ) < hi) :
    Claim lo ∧ ¬Claim hi := by
  obtain ⟨u, M0, hu⟩ := hf 0 (by omega)
  --> u : St;  M0 : ℕ;  hu : ∀ (M : ℕ), M0 ≤ M → Trial 0 M (E 0) η u
  obtain ⟨v, M1, hv⟩ := hf 1 (by omega)
  --> v : St;  M1 : ℕ;  hv : ∀ (M : ℕ), M1 ≤ M → Trial 1 M (E 1) η v
  have η0 := (hu _ le_rfl).nonneg
  --> η0 : 0 ≤ η
  have η1 : η ≤ η / Δ := le_div_self η0 hΔ hΔ1
  have hη : η ≤ Δ / 2 := by linarith
  have odd {M g} (hs : Supp M g) (hp : Sector 1 g) (hM : M1 ≤ M) : (L - 3 * (η / Δ)) * ip M g g ≤ ip M g (Hs 0 g) := by
    rcases h1 with h1 | h1
    --> h1 : E 1 + Δ ≤ μ 1 ∧ L ≤ E 1
    · exact (mul_le_mul_of_nonneg_right (by linarith) (ip_nonneg _ _)).trans
        (temple (hv M hM) (hc 1 (by omega)) hΔ hη hη' h1.1 hs hp)
    --> h1 : (pin 1 0 + pin 1 1) % 2 = 0 ∧ L ≤ μ 1
    · exact (mul_le_mul_of_nonneg_right (by linarith [h1.2]) (ip_nonneg _ _)).trans
        (hc 1 (by omega) M g hs hp (hp _ _ (by omega)))
  have mean {p M E ψ} (T : Trial p M E η ψ) : ip M ψ (Hs 0 ψ) ≤ E + η := by
    have := (abs_le.1 T.mean).2
    --> this : ip M ψ (Hs E ψ) ≤ η
    rw [ip_Hs, T.norm] at this; /-> this : ip M ψ (Hs 0 ψ) - E * 1 ≤ η -/ linarith
  constructor
  --> ⊢ Claim lo
  · obtain ⟨ψ, hψ⟩ := exists_wave (hu _ le_rfl).supp
    --> ψ : Wavefunction;  hψ : Same ψ u
    refine ⟨ψ, (hψ.overlap hψ (hu _ le_rfl).supp).trans (hu _ le_rfl).norm, fun φ hn ho => ?_⟩
    --> φ : Wavefunction;  hn : overlap φ φ = 1;  ho : overlap ψ φ = 0  ⊢ energy ψ + lo ≤ energy φ
    obtain ⟨w, M2, hφ, hs⟩ := exists_st φ
    --> w : St;  M2 : ℕ;  hφ : Same φ w;  hs : Supp M2 w
    obtain ⟨M, m0, m1, m2⟩ : ∃ M, M0 ≤ M ∧ M1 ≤ M ∧ M2 ≤ M := ⟨M0 + M1 + M2, by omega⟩
    replace hs := hs.mono m2
    --> hs : Supp M w
    have T := hu M m0
    --> T : Trial 0 M (E 0) η u
    rw [hφ.overlap hφ hs] at hn
    --> hn : ip M w w = 1
    rw [hψ.overlap hφ T.supp] at ho
    --> ho : ip M u w = 0
    rw [hφ.energy hs, hψ.energy T.supp]
    --> ⊢ ip M u (Hs 0 u) + lo ≤ ip M w (Hs 0 w)
    obtain ⟨f, g, sf, sg, pf, pg, rfl⟩ := hs.split
    --> f g : St;  sf : Supp M f;  sg : Supp M g;  pf : Sector 0 f;  pg : Sector 1 g
    --> hφ : Same φ (lin 1 f 1 g);  ho : ip M u (lin 1 f 1 g) = 0;  hn : ip M (lin 1 f 1 g) (lin 1 f 1 g) = 1
    --> hs : Supp M (lin 1 f 1 g)  ⊢ ip M u (Hs 0 u) + lo ≤ ip M (lin 1 f 1 g) (Hs 0 (lin 1 f 1 g))
    rw [(mix pf pg 1 1).1] at hn
    --> hn : 1 ^ 2 * ip M f f + 1 ^ 2 * ip M g g = 1
    rw [ip_lin, T.sector.ip pg (by omega)] at ho
    --> ho : 1 * ip M u f + 1 * 0 = 0
    rw [(mix pf pg 1 1).2]
    --> ⊢ ip M u (Hs 0 u) + lo ≤ 1 ^ 2 * ip M f (Hs 0 f) + 1 ^ 2 * ip M g (Hs 0 g)
    have a := perp_bound T (hc 0 (by omega)) hΔ hη h0 sf pf (by linarith)
    --> a : (μ 0 - 2 * (η / Δ)) * ip M f f ≤ ip M f (Hs 0 f)
    have b := mul_le_mul_of_nonneg_right (show L - 3 * (η / Δ) ≤ μ 0 - 2 * (η / Δ) by linarith) (ip_nonneg M f)
    --> b : (L - 3 * (η / Δ)) * ip M f f ≤ (μ 0 - 2 * (η / Δ)) * ip M f f
    linear_combination a + b + odd sg pg m1 + mean T + hlo + η1 - (L - 3 * (η / Δ)) * hn
  --> ⊢ ¬Claim hi
  · rintro ⟨ψ, hn, hall⟩
    --> ψ : Wavefunction;  hn : overlap ψ ψ = 1
    --> hall : ∀ (φ : Wavefunction), overlap φ φ = 1 → overlap ψ φ = 0 → energy ψ + hi ≤ energy φ  ⊢ False
    obtain ⟨w, M2, hψ, hs⟩ := exists_st ψ
    --> w : St;  M2 : ℕ;  hψ : Same ψ w;  hs : Supp M2 w
    obtain ⟨M, m0, m1, m2⟩ : ∃ M, M0 ≤ M ∧ M1 ≤ M ∧ M2 ≤ M := ⟨M0 + M1 + M2, by omega⟩
    replace hs := hs.mono m2
    --> hs : Supp M w
    have T := hu M m0
    --> T : Trial 0 M (E 0) η u
    have U := hv M m1
    --> U : Trial 1 M (E 1) η v
    obtain ⟨a, b, hab, ho⟩ : ∃ a b : ℝ, a ^ 2 + b ^ 2 = 1 ∧ a * ip M w u + b * ip M w v = 0 := by
      let z : ℂ := ⟨ip M w v, -ip M w u⟩
      have c : ‖z‖ * Real.cos z.arg = ip M w v := Complex.norm_mul_cos_arg z
      have s : ‖z‖ * Real.sin z.arg = -ip M w u := Complex.norm_mul_sin_arg z
      exact ⟨Real.cos z.arg, Real.sin z.arg, Real.cos_sq_add_sin_sq _, by linear_combination Real.cos z.arg * s - Real.sin z.arg * c⟩
    have sφ := T.supp.lin U.supp a b
    --> sφ : Supp M (lin a u b v)
    obtain ⟨φ, hφ⟩ := exists_wave sφ
    --> φ : Wavefunction;  hφ : Same φ (lin a u b v)
    have h := hall φ (by rw [hφ.overlap hφ sφ, (mix T.sector U.sector a b).1, T.norm, U.norm]; /-> ⊢ a ^ 2 * 1 + b ^ 2 * 1 = 1 -/ linarith)
      (by rw [hψ.overlap hφ hs, ip_lin, ho])
    --> h : energy ψ + hi ≤ energy φ
    rw [hφ.energy sφ, hψ.energy hs, (mix T.sector U.sector a b).2] at h
    --> h : ip M w (Hs 0 w) + hi ≤ a ^ 2 * ip M u (Hs 0 u) + b ^ 2 * ip M v (Hs 0 v)
    rw [hψ.overlap hψ hs] at hn
    --> hn : ip M w w = 1
    obtain ⟨f, g, sf, sg, pf, pg, rfl⟩ := hs.split
    --> f g : St;  sf : Supp M f;  sg : Supp M g;  pf : Sector 0 f;  pg : Sector 1 g
    --> hψ : Same ψ (lin 1 f 1 g);  hn : ip M (lin 1 f 1 g) (lin 1 f 1 g) = 1;  hs : Supp M (lin 1 f 1 g)
    --> ho : a * ip M (lin 1 f 1 g) u + b * ip M (lin 1 f 1 g) v = 0
    --> h : ip M (lin 1 f 1 g) (Hs 0 (lin 1 f 1 g)) + hi ≤ a ^ 2 * ip M u (Hs 0 u) + b ^ 2 * ip M v (Hs 0 v)
    rw [(mix pf pg 1 1).1] at hn
    --> hn : 1 ^ 2 * ip M f f + 1 ^ 2 * ip M g g = 1
    rw [(mix pf pg 1 1).2] at h
    --> h : 1 ^ 2 * ip M f (Hs 0 f) + 1 ^ 2 * ip M g (Hs 0 g) + hi ≤ a ^ 2 * ip M u (Hs 0 u) + b ^ 2 * ip M v (Hs 0 v)
    have a1 := temple T (hc 0 (by omega)) hΔ hη hη' h0 sf pf
    --> a1 : (E 0 - η - 2 * (η / Δ)) * ip M f f ≤ ip M f (Hs 0 f)
    have a2 := mul_le_mul_of_nonneg_right
      (show min (E 0) L - 3 * (η / Δ) ≤ E 0 - η - 2 * (η / Δ) by linarith [min_le_left (E 0) L]) (ip_nonneg M f)
    --> a2 : (min (E 0) L - 3 * (η / Δ)) * ip M f f ≤ (E 0 - η - 2 * (η / Δ)) * ip M f f
    have a3 := mul_le_mul_of_nonneg_right (min_le_right (E 0) L) (ip_nonneg M g)
    --> a3 : min (E 0) L * ip M g g ≤ L * ip M g g
    have a4 := mul_le_mul_of_nonneg_left
      (show ip M u (Hs 0 u) ≤ max (E 0) (E 1) + η by linarith [mean T, le_max_left (E 0) (E 1)]) (sq_nonneg a)
    --> a4 : a ^ 2 * ip M u (Hs 0 u) ≤ a ^ 2 * (max (E 0) (E 1) + η)
    have a5 := mul_le_mul_of_nonneg_left
      (show ip M v (Hs 0 v) ≤ max (E 0) (E 1) + η by linarith [mean U, le_max_right (E 0) (E 1)]) (sq_nonneg b)
    --> a5 : b ^ 2 * ip M v (Hs 0 v) ≤ b ^ 2 * (max (E 0) (E 1) + η)
    refine hhi.not_ge ?_
    --> ⊢ hi ≤ max (E 0) (E 1) - min (E 0) L + 4 * (η / Δ)
    linear_combination h + a1 + a2 + a3 + a4 + a5 + odd sg pg m1 + η1 + (max (E 0) (E 1) + η) * hab -
      (min (E 0) L - 3 * (η / Δ)) * hn

/-! Part 1 of the numerics. -/

lemma eps_eq : Numerics.eps = excitation := by norm_num [Numerics.eps, excitation]
lemma cpl_eq : Numerics.cpl = coupling := by norm_num [Numerics.cpl, coupling]
lemma N_eq : Numerics.N = atoms := rfl
lemma alpha_eq : Numerics.alpha = al := by ext n; rw [Numerics.alpha, cpl_eq]; /-> n : ℕ  ⊢ coupling * √(↑n / ↑Numerics.N) = al n -/ rfl
lemma beta_eq : Numerics.beta = be := rfl

open Numerics in
theorem coarse (F : Facts) : ∀ p < 2, Coarse p (mu p) (pin p 0) (pin p 1) := by
  obtain ⟨h1, h2, h3⟩ := F.1
  --> h1 : ∀ n < edge, ∀ k < N + 1, 0 < Numerics.sup n k
  --> h2 : ∀ n < edge + 1, ∀ k < N + 1, n = pin ((n + k) % 2) 0 ∧ k = pin ((n + k) % 2) 1 ∨ supHop n k ≤ (↑n + eps * (↑k - ↑N / 2) - mu ((n + k) % 2)) * Numerics.sup n k
  --> h3 : ∀ p < 2, 4 * cpl ^ 2 * (↑N + 1) ^ 2 / ↑N + eps * ↑N + 2 * mu p ≤ ↑edge
  intro p hp
  --> p : ℕ;  hp : p < 2
  refine barta Numerics.sup (fun n k => ?_) fun n k hk hnk => ?_
  --> n k : ℕ  ⊢ 0 < Numerics.sup n k
  · by_cases h : n < edge ∧ k < N + 1
    --> h : n < edge ∧ k < N + 1
    · exact h1 n h.1 k h.2
    --> h : ¬(n < edge ∧ k < N + 1)
    · rw [Numerics.sup, if_neg h]; /-> ⊢ 0 < 1 -/ exact one_pos
  --> n k : ℕ;  hk : k < atoms + 1;  hnk : (n + k) % 2 = p
  --> ⊢ n = pin p 0 ∧ k = pin p 1 ∨ hop Numerics.sup n k ≤ (dg n k - mu p) * Numerics.sup n k
  by_cases hn : n < edge + 1
  --> hn : n < edge + 1
  · have := h2 n hn k hk
    --> this : n = pin ((n + k) % 2) 0 ∧ k = pin ((n + k) % 2) 1 ∨ supHop n k ≤ (↑n + eps * (↑k - ↑N / 2) - mu ((n + k) % 2)) * Numerics.sup n k
    rwa [hnk, supHop, alpha_eq, eps_eq] at this
  --> hn : ¬n < edge + 1
  have e (m j) (h : edge ≤ m) : Numerics.sup m j = 1 := if_neg (by omega)
  have h := h3 p hp
  --> h : 4 * cpl ^ 2 * (↑N + 1) ^ 2 / ↑N + eps * ↑N + 2 * mu p ≤ ↑edge
  rw [cpl_eq, eps_eq, N_eq] at h
  --> h : 4 * coupling ^ 2 * (↑atoms + 1) ^ 2 / ↑atoms + excitation * ↑atoms + 2 * mu p ≤ ↑edge
  have hn' : (edge : ℝ) + 1 ≤ n := by exact_mod_cast not_lt.1 hn
  right
  --> ⊢ hop Numerics.sup n k ≤ (dg n k - mu p) * Numerics.sup n k
  simp only [hop, Sp, e n _ (by omega), e (n + 1) _ (by omega), e (n - 1) _ (by omega)]
  --> ⊢ al (n + 1) * (be (k + 1) * 1 + be k * 1) + al n * (be (k + 1) * 1 + be k * 1) ≤ (dg n k - mu p) * 1
  linarith [tail_bound (μ := mu p) (n := n) hk (by linarith)]

end Dicke
end

/-! A sequence that follows the recurrence up to small jumps gives a trial state with a small residual. -/
noncomputable section
namespace Dicke
open Finset Numerics
attribute [local irreducible] X small eta ell tau te Numerics.sigma A kern Numerics.lift Nat.choose

lemma tau_ge : 1 ≤ tau := by norm_num [tau]
lemma tau_pos : 0 < tau := one_pos.trans_le tau_ge
lemma sigma_pos : 0 < Numerics.sigma := by norm_num [Numerics.sigma]
lemma te_eq : te = tau * excitation := by norm_num [te, tau, excitation]
lemma sigma_eq : Numerics.sigma = tau ^ 2 * coupling ^ 2 / atoms := by norm_num [Numerics.sigma, tau, coupling, atoms]
local notation "σ" => Numerics.sigma

def Amat (θ : ℕ) (x : ℝ) (r c : ℕ) : ℝ := x * A θ 0 r c + A θ 1 r c + A θ 2 r c / x
def app (m : St) (a : ℕ → ℝ) (k : ℕ) : ℝ := ∑ c ∈ range half, m k c * a c
def step (θ : ℕ) (ν x : ℝ) (s : ℕ → ℝ) (r : ℕ) : ℝ :=
  if r < half then app (Amat θ x) s r - σ * ν * s (half + r) else s (r - half)
def Close (n : ℕ) (y s : ℕ → ℝ) : Prop :=
  ∃ δ B, 0 ≤ δ ∧ δ ≤ B ∧ (∀ r < dim, |s r - y r| ≤ δ ∧ |y r| ≤ B) ∧
    (1 + σ * n) ^ 2 * δ * B / (σ ^ n * n.factorial) ≤ small ∧ ∀ r < dim, |s r| ≤ B

def S0 (u : ℕ → ℝ) (k : ℕ) : ℝ := ((N : ℝ) - k) * u (k + 1) + k * u (k - 1)
def ck (k : ℕ) : ℝ := √(N.choose k)
def wt : ℕ → ℝ
  | 0 => 1
  | n + 1 => -wt n / (tau * al (n + 1))

lemma al_sq (n) : (tau * al n) ^ 2 = σ * n := by
  rw [al, mul_pow, mul_pow, Real.sq_sqrt (by positivity), sigma_eq]; /-> ⊢ tau ^ 2 * (coupling ^ 2 * (↑n / ↑atoms)) = tau ^ 2 * coupling ^ 2 / ↑atoms * ↑n -/ ring
lemma al_ne (n) : al (n + 1) ≠ 0 := fun h => by
  --> ⊢ False
  have : 0 < σ * (n + 1 : ℕ) := mul_pos sigma_pos (by positivity)
  rw [← al_sq, h] at this
  --> this : 0 < (tau * 0) ^ 2
  simp at this
lemma wt_sq (n) : wt n ^ 2 = (σ ^ n * n.factorial)⁻¹ := by
  induction n with
  --> ⊢ wt 0 ^ 2 = (σ ^ 0 * ↑(Nat.factorial 0))⁻¹
  | zero => simp [wt]
  --> ih : wt n ^ 2 = (σ ^ n * ↑n.factorial)⁻¹  ⊢ wt (n + 1) ^ 2 = (σ ^ (n + 1) * ↑(n + 1).factorial)⁻¹
  | succ n ih => rw [wt, div_pow, neg_sq, ih, al_sq, Nat.factorial_succ, Nat.cast_mul]; /-> ⊢ (σ ^ n * ↑n.factorial)⁻¹ / (σ * ↑(n + 1)) = (σ ^ (n + 1) * (↑(n + 1) * ↑n.factorial))⁻¹ -/ ring
lemma wt_up (n) : al (n + 1) * wt (n + 1) = -wt n / tau := by
  have := al_ne n
  --> this : al (n + 1) ≠ 0
  rw [wt]; /-> ⊢ al (n + 1) * (-wt n / (tau * al (n + 1))) = -wt n / tau -/ field_simp
lemma wt_down (n) : al n * wt (n - 1) = -wt n / tau * (σ * n) := by
  cases n with
  --> ⊢ al 0 * wt (0 - 1) = -wt 0 / tau * (σ * ↑0)
  | zero => simp
  | succ n =>
    --> ⊢ al (n + 1) * wt (n + 1 - 1) = -wt (n + 1) / tau * (σ * ↑(n + 1))
    have := al_ne n
    --> this : al (n + 1) ≠ 0
    have := tau_pos
    --> this : 0 < tau
    rw [← al_sq, wt, Nat.add_sub_cancel]; /-> ⊢ al (n + 1) * wt n = -(-wt n / (tau * al (n + 1))) / tau * (tau * al (n + 1)) ^ 2 -/ field_simp

lemma be_ck {k} (hk : k ≤ N) : be (k + 1) * ck (k + 1) = ((N : ℝ) - k) * ck k ∧ be (k + 1) * ck k = (k + 1) * ck (k + 1) := by
  have h : (N.choose (k + 1) : ℝ) * (k + 1) = N.choose k * ((N : ℝ) - k) := by
    rw [← Nat.cast_sub hk]; /-> ⊢ ↑(N.choose (k + 1)) * (↑k + 1) = ↑(N.choose k) * ↑(N - k) -/ exact_mod_cast Nat.choose_succ_right_eq N k
  have h0 : (0 : ℝ) ≤ (N : ℝ) - k := sub_nonneg.2 (by exact_mod_cast hk)
  have e : be (k + 1) = √((k + 1) * ((N : ℝ) - k)) := by rw [be, ← N_eq, Nat.cast_succ k]; congr 1; /-> ⊢ (↑k + 1) * (↑N + 1 - (↑k + 1)) = (↑k + 1) * (↑N - ↑k) -/ ring
  simp only [e, ck]
  --> ⊢ √((↑k + 1) * (↑N - ↑k)) * √↑(N.choose (k + 1)) = (↑N - ↑k) * √↑(N.choose k) ∧ √((↑k + 1) * (↑N - ↑k)) * √↑(N.choose k) = (↑k + 1) * √↑(N.choose (k + 1))
  constructor <;> refine (sq_eq_sq₀ (by positivity) (by positivity)).1 ?_ <;>
    rw [mul_pow, mul_pow, Real.sq_sqrt (by positivity), Real.sq_sqrt (by positivity), Real.sq_sqrt (by positivity)]
  --> ⊢ (↑k + 1) * (↑N - ↑k) * ↑(N.choose (k + 1)) = (↑N - ↑k) ^ 2 * ↑(N.choose k)
  · linear_combination ((N : ℝ) - k) * h
  --> ⊢ (↑k + 1) * (↑N - ↑k) * ↑(N.choose k) = (↑k + 1) ^ 2 * ↑(N.choose (k + 1))
  · linear_combination -((k : ℝ) + 1) * h

lemma Sp_ck (w : ℝ) (u : ℕ → ℝ) {k} (hk : k ≤ N) : Sp (fun k => w * ck k * u k) k = w * ck k * S0 u k := by
  have h : be k * ck (k - 1) = k * ck k := by
    cases k with
    --> hk : 0 ≤ N  ⊢ be 0 * ck (0 - 1) = ↑0 * ck 0
    | zero => simp
    --> hk : k + 1 ≤ N  ⊢ be (k + 1) * ck (k + 1 - 1) = ↑(k + 1) * ck (k + 1)
    | succ k => simpa using (be_ck (k := k) (by omega)).2
  simp only [Sp, S0]
  --> ⊢ be (k + 1) * (w * ck (k + 1) * u (k + 1)) + be k * (w * ck (k - 1) * u (k - 1)) = w * ck k * ((↑N - ↑k) * u (k + 1) + ↑k * u (k - 1))
  linear_combination w * u (k + 1) * (be_ck hk).1 + w * u (k - 1) * h

lemma S0_symm (u v : ℕ → ℝ) : ∑ k ∈ range (N + 1), ck k ^ 2 * (u k * S0 v k) = ∑ k ∈ range (N + 1), ck k ^ 2 * (S0 u k * v k) := by
  have := line_symm be (fun k j => ck k * u k * (ck j * v j)) (N + 1) be_zero (by rw [N_eq, be_top, zero_mul])
  --> this : ∑ n ∈ range (N + 1), (be (n + 1) * (ck n * u n * (ck (n + 1) * v (n + 1))) + be n * (ck n * u n * (ck (n - 1) * v (n - 1)))) = ∑ n ∈ range (N + 1), (be (n + 1) * (ck (n + 1) * u (n + 1) * (ck n * v n)) + be n * (ck (n - 1) * u (n - 1) * (ck n * v n)))
  refine (sum_congr rfl fun k hk => ?_).trans (this.trans (sum_congr rfl fun k hk => ?_))
  --> k : ℕ;  hk : k ∈ range (N + 1)
  --> ⊢ ck k ^ 2 * (u k * S0 v k) = be (k + 1) * (ck k * u k * (ck (k + 1) * v (k + 1))) + be k * (ck k * u k * (ck (k - 1) * v (k - 1)))
  · have := Sp_ck 1 v (mem_range_succ_iff.1 hk)
    --> this : Sp (fun k => 1 * ck k * v k) k = 1 * ck k * S0 v k
    rw [Sp] at this
    --> this : be (k + 1) * (1 * ck (k + 1) * v (k + 1)) + be k * (1 * ck (k - 1) * v (k - 1)) = 1 * ck k * S0 v k
    linear_combination -ck k * u k * this
  --> k : ℕ;  hk : k ∈ range (N + 1)
  --> ⊢ be (k + 1) * (ck (k + 1) * u (k + 1) * (ck k * v k)) + be k * (ck (k - 1) * u (k - 1) * (ck k * v k)) = ck k ^ 2 * (S0 u k * v k)
  · have := Sp_ck 1 u (mem_range_succ_iff.1 hk)
    --> this : Sp (fun k => 1 * ck k * u k) k = 1 * ck k * S0 u k
    rw [Sp] at this
    --> this : be (k + 1) * (1 * ck (k + 1) * u (k + 1)) + be k * (1 * ck (k - 1) * u (k - 1)) = 1 * ck k * S0 u k
    linear_combination ck k * v k * this

lemma ck_bound {u v : ℕ → ℝ} {a b} (hu : ∀ k < N + 1, |u k| ≤ a) (hv : ∀ k < N + 1, |v k| ≤ b) :
    |∑ k ∈ range (N + 1), ck k ^ 2 * (u k * v k)| ≤ 2 ^ N * (a * b) := by
  have e : (2 : ℝ) ^ N = ∑ k ∈ range (N + 1), ck k ^ 2 := by
    simp only [ck, Real.sq_sqrt (Nat.cast_nonneg _)]; /-> ⊢ 2 ^ N = ∑ k ∈ range (N + 1), ↑(N.choose k) -/ exact_mod_cast (Nat.sum_range_choose N).symm
  rw [e, sum_mul]
  --> ⊢ |∑ k ∈ range (N + 1), ck k ^ 2 * (u k * v k)| ≤ ∑ i ∈ range (N + 1), ck i ^ 2 * (a * b)
  refine (abs_sum_le_sum_abs _ _).trans (sum_le_sum fun k hk => ?_)
  --> k : ℕ;  hk : k ∈ range (N + 1)  ⊢ |ck k ^ 2 * (u k * v k)| ≤ ck k ^ 2 * (a * b)
  rw [mem_range] at hk
  --> hk : k < N + 1
  rw [abs_mul, abs_mul, abs_sq]
  --> ⊢ ck k ^ 2 * (|u k| * |v k|) ≤ ck k ^ 2 * (a * b)
  exact mul_le_mul_of_nonneg_left (mul_le_mul (hu k hk) (hv k hk) (abs_nonneg _) ((abs_nonneg _).trans (hu k hk))) (sq_nonneg _)

lemma app_bound {m : St} {a : ℕ → ℝ} {k B} (hm : ∑ c ∈ range half, |m k c| ≤ ell) (h0 : 0 ≤ B) (ha : ∀ c < half, |a c| ≤ B) :
    |app m a k| ≤ ell * B := by
  refine (abs_sum_le_sum_abs _ _).trans (le_trans ?_ (mul_le_mul_of_nonneg_right hm h0))
  --> ⊢ ∑ i ∈ range half, |m k i * a i| ≤ (∑ c ∈ range half, |m k c|) * B
  rw [sum_mul]
  --> ⊢ ∑ i ∈ range half, |m k i * a i| ≤ ∑ i ∈ range half, |m k i| * B
  exact sum_le_sum fun c hc => by rw [abs_mul]; gcongr; /-> c : ℕ;  hc : c ∈ range half  ⊢ |a c| ≤ B -/ exact ha c (mem_range.1 hc)

lemma S0_app (m : St) (a k) : S0 (app m a) k = app (fun k c => S0 (fun k => m k c) k) a k := by
  simp only [S0, app, mul_sum, ← sum_add_distrib]
  --> ⊢ ∑ x ∈ range half, ((↑N - ↑k) * (m (k + 1) x * a x) + ↑k * (m (k - 1) x * a x)) = ∑ c ∈ range half, ((↑N - ↑k) * m (k + 1) c + ↑k * m (k - 1) c) * a c
  exact sum_congr rfl fun _ _ => by ring

def full (θ : ℕ) (x : ℝ) : St := fun k c => lift θ k c + kern θ k c / (tau * x)

lemma S0_full (hF : Facts) {θ k} (hθ : θ < 2) (hk : k < N + 1) (x a) : S0 (app (full θ x) a) k = app (SL θ) a k := by
  rw [S0_app]
  --> ⊢ app (fun k c => S0 (fun k => full θ x k c) k) a k = app (SL θ) a k
  refine sum_congr rfl fun c hc => ?_
  --> c : ℕ;  hc : c ∈ range half  ⊢ (fun k c => S0 (fun k => full θ x k c) k) k c * a c = SL θ k c * a c
  simp only [S0, full, SL]
  --> ⊢ ((↑N - ↑k) * (lift θ (k + 1) c + kern θ (k + 1) c / (tau * x)) + ↑k * (lift θ (k - 1) c + kern θ (k - 1) c / (tau * x))) * a c = ((↑N - ↑k) * lift θ (k + 1) c + ↑k * lift θ (k - 1) c) * a c
  linear_combination a c / (tau * x) * (hF.2.1 θ hθ k hk c (mem_range.1 hc)).2.2.2.1

lemma diag_full (hF : Facts) {θ k x} (hθ : θ < 2) (hk : k < N + 1) (hx : x ≠ 0) (a) :
    (x + excitation * ((k : ℝ) - (N : ℝ) / 2)) * app (full θ x) a k = app (SL (1 - θ)) (app (Amat θ x) a) k / tau := by
  simp only [app, mul_sum]
  --> ⊢ ∑ i ∈ range half, (x + excitation * (↑k - ↑N / 2)) * (full θ x k i * a i) = (∑ c ∈ range half, ∑ i ∈ range half, SL (1 - θ) k c * (Amat θ x c i * a i)) / tau
  rw [sum_comm, sum_div]
  --> ⊢ … = ∑ i ∈ range half, (∑ x_1 ∈ range half, SL (1 - θ) k x_1 * (Amat θ x x_1 i * a i)) / tau
  refine sum_congr rfl fun c hc => ?_
  --> c : ℕ;  hc : c ∈ range half
  --> ⊢ (x + excitation * (↑k - ↑N / 2)) * (full θ x k c * a c) = (∑ x_1 ∈ range half, SL (1 - θ) k x_1 * (Amat θ x x_1 c * a c)) / tau
  obtain ⟨h1, h2, h3, -⟩ := hF.2.1 θ hθ k hk c (mem_range.1 hc)
  --> h1 : ∑ r ∈ range half, SL (1 - θ) k r * A θ 0 r c = tau * lift θ k c
  --> h2 : ∑ r ∈ range half, SL (1 - θ) k r * A θ 1 r c = te * (↑k - ↑N / 2) * lift θ k c + kern θ k c
  --> h3 : tau * ∑ r ∈ range half, SL (1 - θ) k r * A θ 2 r c = te * (↑k - ↑N / 2) * kern θ k c
  have e : ∑ r ∈ range half, SL (1 - θ) k r * (Amat θ x r c * a c) =
      (x * ∑ r ∈ range half, SL (1 - θ) k r * A θ 0 r c + ∑ r ∈ range half, SL (1 - θ) k r * A θ 1 r c +
        (∑ r ∈ range half, SL (1 - θ) k r * A θ 2 r c) / x) * a c := by
    simp only [mul_sum, sum_div, ← sum_add_distrib, sum_mul]
    --> ⊢ … = ∑ i ∈ range half, (x * (SL (1 - θ) k i * A θ 0 i c) + SL (1 - θ) k i * A θ 1 i c + SL (1 - θ) k i * A θ 2 i c / x) * a c
    exact sum_congr rfl fun _ _ => by rw [Amat]; /-> x✝ : x✝¹ ∈ range half  ⊢ SL (1 - θ) k x✝¹ * ((x * A θ 0 x✝¹ c + A θ 1 x✝¹ c + A θ 2 x✝¹ c / x) * a c) = (x * (SL (1 - θ) k x✝¹ * A θ 0 x✝¹ c) + SL (1 - θ) k x✝¹ * A θ 1 x✝¹ c + SL (1 - θ) k x✝¹ * A θ 2 x✝¹ c / x) * a c -/ ring
  have := tau_pos
  --> this : 0 < tau
  rw [e, h1, h2, (eq_inv_mul_iff_mul_eq₀ this.ne').2 h3, te_eq, full]
  --> ⊢ (x + excitation * (↑k - ↑N / 2)) * ((lift θ k c + kern θ k c / (tau * x)) * a c) = (x * (tau * lift θ k c) + (tau * excitation * (↑k - ↑N / 2) * lift θ k c + kern θ k c) + tau⁻¹ * (tau * excitation * (↑k - ↑N / 2) * kern θ k c) / x) * a c / tau
  field_simp
  --> ⊢ (x * 2 + excitation * (↑k * 2 - ↑N)) * (x * lift θ k c * tau + kern θ k c) * a c = a c * (x * (x * 2 * lift θ k c * tau + (excitation * (↑k * 2 - ↑N) * lift θ k c * tau + 2 * kern θ k c)) + excitation * (↑k * 2 - ↑N) * kern θ k c)
  ring

lemma jump_bound {s : St} {θ : ℕ → ℕ} {x : ℕ → ℝ} (hs : ∀ n : ℕ, Close (n + 1) (step (θ n) n (x n) (s n)) (s (n + 1))) (n : ℕ) :
    ∃ B D, 0 ≤ B ∧ 0 ≤ D ∧ (∀ r < half, |s n r| ≤ B) ∧
      (∀ r < half, |s (n + 1) r + σ * n * s (n - 1) r - app (Amat (θ n) (x n)) (s n) r| ≤ D) ∧
      wt n ^ 2 * (B * D) ≤ 4 * small ∧ wt n ^ 2 * (D * D) ≤ 4 * small := by
  have hσ := sigma_pos
  --> hσ : 0 < σ
  have hd : dim = 2 * half := rfl
  obtain ⟨δ, B, h0, h1, h2, h3, -⟩ := hs n
  --> δ B : ℝ;  h0 : 0 ≤ δ;  h1 : δ ≤ B
  --> h2 : ∀ r < dim, |s (n + 1) r - step (θ n) (↑n) (x n) (s n) r| ≤ δ ∧ |step (θ n) (↑n) (x n) (s n) r| ≤ B
  --> h3 : (1 + σ * ↑(n + 1)) ^ 2 * δ * B / (σ ^ (n + 1) * ↑(n + 1).factorial) ≤ small
  have hB := h0.trans h1
  --> hB : 0 ≤ B
  have a1 : wt n ^ 2 * (δ * B) ≤ small := by
    refine le_trans ?_ h3
    --> ⊢ wt n ^ 2 * (δ * B) ≤ (1 + σ * ↑(n + 1)) ^ 2 * δ * B / (σ ^ (n + 1) * ↑(n + 1).factorial)
    have : 0 < σ * (n + 1 : ℕ) := by positivity
    calc _ = σ * (n + 1 : ℕ) * δ * B / (σ ^ (n + 1) * (n + 1).factorial) := by
          rw [wt_sq, Nat.factorial_succ, Nat.cast_mul, pow_succ]; /-> ⊢ (σ ^ n * ↑n.factorial)⁻¹ * (δ * B) = σ * ↑(n + 1) * δ * B / (σ ^ n * σ * (↑(n + 1) * ↑n.factorial)) -/ field_simp
      _ ≤ _ := by gcongr; /-> ⊢ σ * ↑(n + 1) ≤ (1 + σ * ↑(n + 1)) ^ 2 -/ nlinarith
  have a2 (r) (hr : r < half) : |s n r| ≤ B := by simpa [step] using (h2 (half + r) (by omega)).2
  have s0 : 0 ≤ small := le_trans (by positivity) a1
  obtain ⟨e, C, e0, C0, e1, e2, e3, e4⟩ : ∃ e C, 0 ≤ e ∧ 0 ≤ C ∧ (∀ r < half, |s n r| ≤ C) ∧
      (∀ r < half, |σ * n * (s n (half + r) - s (n - 1) r)| ≤ e) ∧ wt n ^ 2 * (e * C) ≤ small ∧ wt n ^ 2 * (e * e) ≤ small := by
    cases n with
    --> h2 : ∀ r < dim, |s (0 + 1) r - step (θ 0) (↑0) (x 0) (s 0) r| ≤ δ ∧ |step (θ 0) (↑0) (x 0) (s 0) r| ≤ B
    --> h3 : (1 + σ * ↑(0 + 1)) ^ 2 * δ * B / (σ ^ (0 + 1) * ↑(0 + 1).factorial) ≤ small
    --> a1 : wt 0 ^ 2 * (δ * B) ≤ small;  a2 : ∀ r < half, |s 0 r| ≤ B
    --> ⊢ ∃ e C, 0 ≤ e ∧ 0 ≤ C ∧ (∀ r < half, |s 0 r| ≤ C) ∧ (∀ r < half, |σ * ↑0 * (s 0 (half + r) - s (0 - 1) r)| ≤ e) ∧ wt 0 ^ 2 * (e * C) ≤ small ∧ wt 0 ^ 2 * (e * e) ≤ small
    | zero => exact ⟨0, B, le_rfl, hB, a2, by simp, by simpa, by simpa⟩
    | succ n =>
      --> h2 : ∀ r < dim, |s (n + 1 + 1) r - step (θ (n + 1)) (↑(n + 1)) (x (n + 1)) (s (n + 1)) r| ≤ δ ∧ |step (θ (n + 1)) (↑(n + 1)) (x (n + 1)) (s (n + 1)) r| ≤ B
      --> h3 : (1 + σ * ↑(n + 1 + 1)) ^ 2 * δ * B / (σ ^ (n + 1 + 1) * ↑(n + 1 + 1).factorial) ≤ small
      --> a1 : wt (n + 1) ^ 2 * (δ * B) ≤ small;  a2 : ∀ r < half, |s (n + 1) r| ≤ B
      --> ⊢ ∃ e C, 0 ≤ e ∧ 0 ≤ C ∧ (∀ r < half, |s (n + 1) r| ≤ C) ∧ (∀ r < half, |σ * ↑(n + 1) * (s (n + 1) (half + r) - s (n + 1 - 1) r)| ≤ e) ∧ wt (n + 1) ^ 2 * (e * C) ≤ small ∧ wt (n + 1) ^ 2 * (e * e) ≤ small
      obtain ⟨δ, B, h0, h1, h2, h3, h4⟩ := hs n
      --> h0✝ : 0 ≤ δ✝;  h1✝ : δ✝ ≤ B✝;  hB : 0 ≤ B✝
      --> h2✝ : ∀ r < dim, |s (n + 1 + 1) r - step (θ (n + 1)) (↑(n + 1)) (x (n + 1)) (s (n + 1)) r| ≤ δ✝ ∧ |step (θ (n + 1)) (↑(n + 1)) (x (n + 1)) (s (n + 1)) r| ≤ B✝
      --> h3✝ : (1 + σ * ↑(n + 1 + 1)) ^ 2 * δ✝ * B✝ / (σ ^ (n + 1 + 1) * ↑(n + 1 + 1).factorial) ≤ small
      --> a1 : wt (n + 1) ^ 2 * (δ✝ * B✝) ≤ small;  a2 : ∀ r < half, |s (n + 1) r| ≤ B✝
      --> h2 : ∀ r < dim, |s (n + 1) r - step (θ n) (↑n) (x n) (s n) r| ≤ δ ∧ |step (θ n) (↑n) (x n) (s n) r| ≤ B
      --> h3 : (1 + σ * ↑(n + 1)) ^ 2 * δ * B / (σ ^ (n + 1) * ↑(n + 1).factorial) ≤ small
      --> h4 : ∀ r < dim, |s (n + 1) r| ≤ B
      have hB := h0.trans h1
      --> hB : 0 ≤ B
      have : 0 < σ * (n + 1 : ℕ) := by positivity
      rw [div_eq_inv_mul, ← wt_sq] at h3
      --> h3 : wt (n + 1) ^ 2 * ((1 + σ * ↑(n + 1)) ^ 2 * δ * B) ≤ small
      generalize σ * (n + 1 : ℕ) = y at *
      --> y : ℝ;  h3 : wt (n + 1) ^ 2 * ((1 + y) ^ 2 * δ * B) ≤ small;  this : 0 < y
      --> ⊢ ∃ e C, 0 ≤ e ∧ 0 ≤ C ∧ (∀ r < half, |s (n + 1) r| ≤ C) ∧ (∀ r < half, |y * …| ≤ e) ∧ …
      refine ⟨y * δ, B, by positivity, hB, fun r hr => h4 r (by omega), fun r hr => ?_, le_trans ?_ h3, le_trans ?_ h3⟩
      --> r : ℕ;  hr : r < half  ⊢ |y * (s (n + 1) (half + r) - s (n + 1 - 1) r)| ≤ y * δ
      · rw [abs_mul, abs_of_pos this]; gcongr
        --> ⊢ |s (n + 1) (half + r) - s (n + 1 - 1) r| ≤ δ
        simpa [step] using (h2 (half + r) (by omega)).1
      --> ⊢ wt (n + 1) ^ 2 * (y * δ * B) ≤ wt (n + 1) ^ 2 * ((1 + y) ^ 2 * δ * B)
      · gcongr; /-> ⊢ y ≤ (1 + y) ^ 2 -/ nlinarith
      --> ⊢ wt (n + 1) ^ 2 * (y * δ * (y * δ)) ≤ wt (n + 1) ^ 2 * ((1 + y) ^ 2 * δ * B)
      · rw [show y * δ * (y * δ) = y ^ 2 * δ * δ by ring]; gcongr; /-> ⊢ y ≤ 1 + y -/ linarith
  have w0 := sq_nonneg (wt n)
  --> w0 : 0 ≤ wt n ^ 2
  refine ⟨min B C, δ + e, le_min hB C0, by positivity, fun r hr => le_min (a2 r hr) (e1 r hr), fun r hr => ?_, ?_, ?_⟩
  --> r : ℕ;  hr : r < half
  --> ⊢ |s (n + 1) r + σ * ↑n * s (n - 1) r - app (Amat (θ n) (x n)) (s n) r| ≤ δ + e
  · have a := abs_le.1 (h2 r (by omega)).1
    --> a : -δ ≤ s (n + 1) r - step (θ n) (↑n) (x n) (s n) r ∧ s (n + 1) r - step (θ n) (↑n) (x n) (s n) r ≤ δ
    have b := abs_le.1 (e2 r hr)
    --> b : -e ≤ σ * ↑n * (s n (half + r) - s (n - 1) r) ∧ σ * ↑n * (s n (half + r) - s (n - 1) r) ≤ e
    rw [step, if_pos hr] at a
    --> a : -δ ≤ s (n + 1) r - (app (Amat (θ n) (x n)) (s n) r - σ * ↑n * s n (half + r)) ∧ s (n + 1) r - (app (Amat (θ n) (x n)) (s n) r - σ * ↑n * s n (half + r)) ≤ δ
    exact abs_le.2 ⟨by linarith, by linarith⟩
  --> ⊢ wt n ^ 2 * (min B C * (δ + e)) ≤ 4 * small
  · have a := mul_le_mul_of_nonneg_left (min_le_left B C) (mul_nonneg w0 h0)
    --> a : wt n ^ 2 * δ * min B C ≤ wt n ^ 2 * δ * B
    have b := mul_le_mul_of_nonneg_left (min_le_right B C) (mul_nonneg w0 e0)
    --> b : wt n ^ 2 * e * min B C ≤ wt n ^ 2 * e * C
    linarith
  --> ⊢ wt n ^ 2 * ((δ + e) * (δ + e)) ≤ 4 * small
  · have a := mul_le_mul_of_nonneg_left h1 (mul_nonneg w0 h0)
    --> a : wt n ^ 2 * δ * δ ≤ wt n ^ 2 * δ * B
    have b := mul_nonneg w0 (sq_nonneg (δ - e))
    --> b : 0 ≤ wt n ^ 2 * (δ - e) ^ 2
    linarith

theorem fine_of_close (hF : Facts) {p M : ℕ} {E η : ℝ} (hp : p < 2) (s : St) (hx : ∀ n : ℕ, n - E ≠ 0)
    (hs : ∀ n : ℕ, Close (n + 1) (step ((n + p) % 2) n (n - E) (s n)) (s (n + 1))) (hM : Supp M s)
    (hv : app (SL p) (s 0) (1 - p) ≠ 0) (η0 : 0 ≤ η) (s0 : 0 ≤ small)
    (hη : (16 * (M + 1) : ℕ) * 2 ^ N * ell ^ 2 * (N : ℝ) ^ 2 * small ≤ η * app (SL p) (s 0) (1 - p) ^ 2) : Fine p E η := by
  have hN : 1 ≤ N := by decide
  have N0 : (0 : ℝ) < (N : ℝ) ^ 2 := pow_pos (Nat.cast_pos.2 hN) 2
  have big : 0 ≤ ((M + 1 : ℕ) : ℝ) * 2 ^ N * ell ^ 2 * (N : ℝ) ^ 2 * small := by clear * - s0; positivity
  have c0 : 0 ≤ (2 : ℝ) ^ N * ell ^ 2 := mul_nonneg (pow_nonneg zero_le_two _) (sq_nonneg _)
  let u (n : ℕ) := app (full ((n + p) % 2) (n - E)) (s n)
  let d (n r : ℕ) := s (n + 1) r + σ * n * s (n - 1) r - app (Amat ((n + p) % 2) (n - E)) (s n) r
  let ψ : St := fun n k => wt n * ck k * u n k
  have hτ := tau_ge
  --> hτ : 1 ≤ tau
  have res (n k) (hk : k < N + 1) : Hs E ψ n k = -wt n / tau * ck k * app (SL (1 - (n + p) % 2)) (d n) k := by
    have e : app (SL (1 - (n + p) % 2)) (d n) k = app (SL (1 - (n + p) % 2)) (s (n + 1)) k +
        σ * n * app (SL (1 - (n + p) % 2)) (s (n - 1)) k - app (SL (1 - (n + p) % 2)) (app (Amat ((n + p) % 2) (n - E)) (s n)) k := by
      rw [app, app, app, app, mul_sum, ← sum_add_distrib, ← sum_sub_distrib]
      --> ⊢ ∑ c ∈ range half, SL (1 - (n + p) % 2) k c * d n c = ∑ x ∈ range half, (SL (1 - (n + p) % 2) k x * s (n + 1) x + σ * ↑n * (SL (1 - (n + p) % 2) k x * s (n - 1) x) - SL (1 - (n + p) % 2) k x * app (Amat ((n + p) % 2) (↑n - E)) (s n) x)
      exact sum_congr rfl fun _ _ => by simp only [d]; /-> x✝ : x✝¹ ∈ range half  ⊢ SL (1 - (n + p) % 2) k x✝¹ * (s (n + 1) x✝¹ + σ * ↑n * s (n - 1) x✝¹ - app (Amat ((n + p) % 2) (↑n - E)) (s n) x✝¹) = SL (1 - (n + p) % 2) k x✝¹ * s (n + 1) x✝¹ + σ * ↑n * (SL (1 - (n + p) % 2) k x✝¹ * s (n - 1) x✝¹) - SL (1 - (n + p) % 2) k x✝¹ * app (Amat ((n + p) % 2) (↑n - E)) (s n) x✝¹ -/ ring
    have sp (m) : Sp (ψ m) k = wt m * ck k * app (SL ((m + p) % 2)) (s m) k := by
      rw [← S0_full hF (by omega) hk (m - E)]; /-> ⊢ Sp (ψ m) k = wt m * ck k * S0 (app (full ((m + p) % 2) (↑m - E)) (s m)) k -/ exact Sp_ck _ _ (by omega)
    have e2 : al n * app (SL ((n - 1 + p) % 2)) (s (n - 1)) k = al n * app (SL (1 - (n + p) % 2)) (s (n - 1)) k := by
      cases n with
      --> e : app (SL (1 - (0 + p) % 2)) (d 0) k = app (SL (1 - (0 + p) % 2)) (s (0 + 1)) k + σ * ↑0 * app (SL (1 - (0 + p) % 2)) (s (0 - 1)) k - app (SL (1 - (0 + p) % 2)) (app (Amat ((0 + p) % 2) (↑0 - E)) (s 0)) k
      --> ⊢ al 0 * app (SL ((0 - 1 + p) % 2)) (s (0 - 1)) k = al 0 * app (SL (1 - (0 + p) % 2)) (s (0 - 1)) k
      | zero => simp
      --> e : app (SL (1 - (n + 1 + p) % 2)) (d (n + 1)) k = app (SL (1 - (n + 1 + p) % 2)) (s (n + 1 + 1)) k + σ * ↑(n + 1) * app (SL (1 - (n + 1 + p) % 2)) (s (n + 1 - 1)) k - app (SL (1 - (n + 1 + p) % 2)) (app (Amat ((n + 1 + p) % 2) (↑(n + 1) - E)) (s (n + 1))) k
      --> ⊢ al (n + 1) * app (SL ((n + 1 - 1 + p) % 2)) (s (n + 1 - 1)) k = al (n + 1) * app (SL (1 - (n + 1 + p) % 2)) (s (n + 1 - 1)) k
      | succ n => rw [show (n + 1 - 1 + p) % 2 = 1 - (n + 1 + p) % 2 by omega]
    have e3 := diag_full hF (show (n + p) % 2 < 2 by omega) hk (hx n) (s n)
    --> e3 : (↑n - E + excitation * (↑k - ↑N / 2)) * app (full ((n + p) % 2) (↑n - E)) (s n) k = app (SL (1 - (n + p) % 2)) (app (Amat ((n + p) % 2) (↑n - E)) (s n)) k / tau
    rw [Hs, hop, sp, sp, e, dg, ← N_eq, show (n + 1 + p) % 2 = 1 - (n + p) % 2 by omega]
    --> ⊢ (↑n + excitation * (↑k - ↑N / 2) - E) * ψ n k + (al (n + 1) * (wt (n + 1) * ck k * app (SL (1 - (n + p) % 2)) (s (n + 1)) k) + al n * (wt (n - 1) * ck k * app (SL ((n - 1 + p) % 2)) (s (n - 1)) k)) = -wt n / tau * ck k * (app (SL (1 - (n + p) % 2)) (s (n + 1)) k + σ * ↑n * app (SL (1 - (n + p) % 2)) (s (n - 1)) k - app (SL (1 - (n + p) % 2)) (app (Amat ((n + p) % 2) (↑n - E)) (s n)) k)
    simp only [ψ, u]
    --> ⊢ … * (wt n * ck k * app (full ((n + p) % 2) (↑n - E)) (s n) k) + … = …
    linear_combination wt n * ck k * e3 + wt (n - 1) * ck k * e2 + ck k * app (SL (1 - (n + p) % 2)) (s (n + 1)) k * wt_up n +
      ck k * app (SL (1 - (n + p) % 2)) (s (n - 1)) k * wt_down n
  have each (n) : |∑ k ∈ range (N + 1), ψ n k * Hs E ψ n k| ≤ 2 ^ N * ell ^ 2 * (4 * small) ∧
      |∑ k ∈ range (N + 1), Hs E ψ n k * Hs E ψ n k| ≤ 2 ^ N * ell ^ 2 * (4 * small) := by
    obtain ⟨B, D, B0, D0, hB, hD, h1, h2⟩ := jump_bound (θ := fun n => (n + p) % 2) (x := fun n => n - E) hs n
    --> B D : ℝ;  B0 : 0 ≤ B;  D0 : 0 ≤ D;  hB : ∀ r < half, |s n r| ≤ B
    --> hD : ∀ r < half, |s (n + 1) r + σ * ↑n * s (n - 1) r - app (Amat ((n + p) % 2) (↑n - E)) (s n) r| ≤ D
    --> h1 : wt n ^ 2 * (B * D) ≤ 4 * small;  h2 : wt n ^ 2 * (D * D) ≤ 4 * small
    have hl := hF.2.2.2.1
    --> hl : ∀ th < 2, ∀ k < N + 1, ∑ c ∈ range half, |lift th k c| ≤ ell ∧ ∑ c ∈ range half, |SL th k c| ≤ ell
    have b1 (k) (hk : k < N + 1) : |S0 (u n) k| ≤ ell * B := by
      rw [S0_full hF (by omega) hk]; /-> ⊢ |app (SL ((n + p) % 2)) (s n) k| ≤ ell * B -/ exact app_bound (hl _ (by omega) k hk).2 B0 hB
    have b2 (k) (hk : k < N + 1) : |app (lift (1 - (n + p) % 2)) (d n) k| ≤ ell * D := app_bound (hl _ (by omega) k hk).1 D0 hD
    have b3 (k) (hk : k < N + 1) : |app (SL (1 - (n + p) % 2)) (d n) k| ≤ ell * D := app_bound (hl _ (by omega) k hk).2 D0 hD
    constructor
    --> ⊢ |∑ k ∈ range (N + 1), ψ n k * Hs E ψ n k| ≤ 2 ^ N * ell ^ 2 * (4 * small)
    · calc _ = |-(wt n ^ 2 / tau) * ∑ k ∈ range (N + 1), ck k ^ 2 * (u n k * S0 (app (lift (1 - (n + p) % 2)) (d n)) k)| := by
            rw [mul_sum]
            --> ⊢ … = |∑ i ∈ range (N + 1), -(wt n ^ 2 / tau) * (ck i ^ 2 * (u n i * S0 … i))|
            refine congrArg _ (sum_congr rfl fun k hk => ?_)
            --> k : ℕ;  hk : k ∈ range (N + 1)
            --> ⊢ ψ n k * Hs E ψ n k = -(wt n ^ 2 / tau) * (ck k ^ 2 * (u n k * S0 (app (lift (1 - (n + p) % 2)) (d n)) k))
            rw [res n k (mem_range.1 hk), show S0 (app (lift (1 - (n + p) % 2)) (d n)) k = app (SL (1 - (n + p) % 2)) (d n) k from S0_app _ _ _]
            --> ⊢ ψ n k * (-wt n / tau * ck k * app (SL (1 - (n + p) % 2)) (d n) k) = -(wt n ^ 2 / tau) * (ck k ^ 2 * (u n k * app (SL (1 - (n + p) % 2)) (d n) k))
            simp only [ψ]; /-> ⊢ wt n * ck k * u n k * … = … -/ ring
        _ ≤ wt n ^ 2 / 1 * (2 ^ N * (ell * B * (ell * D))) := by
            rw [S0_symm, abs_mul, abs_neg, abs_of_nonneg (by positivity)]; gcongr; /-> ⊢ |∑ k ∈ range (N + 1), ck k ^ 2 * (S0 (u n) k * app (lift (1 - (n + p) % 2)) (d n) k)| ≤ 2 ^ N * (ell * B * (ell * D)) -/ exact ck_bound b1 b2
        _ = 2 ^ N * ell ^ 2 * (wt n ^ 2 * (B * D)) := by ring
        _ ≤ _ := mul_le_mul_of_nonneg_left h1 c0
    --> ⊢ |∑ k ∈ range (N + 1), Hs E ψ n k * Hs E ψ n k| ≤ 2 ^ N * ell ^ 2 * (4 * small)
    · calc _ = |wt n ^ 2 / tau ^ 2 * ∑ k ∈ range (N + 1), ck k ^ 2 * (app (SL (1 - (n + p) % 2)) (d n) k * app (SL (1 - (n + p) % 2)) (d n) k)| := by
            rw [mul_sum]
            --> ⊢ … = |∑ i ∈ range (N + 1), wt n ^ 2 / tau ^ 2 * (ck i ^ 2 * (app (SL (1 - (n + p) % 2)) (d n) i * app (SL (1 - (n + p) % 2)) (d n) i))|
            refine congrArg _ (sum_congr rfl fun k hk => ?_)
            --> k : ℕ;  hk : k ∈ range (N + 1)
            --> ⊢ Hs E ψ n k * Hs E ψ n k = wt n ^ 2 / tau ^ 2 * (ck k ^ 2 * (app (SL (1 - (n + p) % 2)) (d n) k * app (SL (1 - (n + p) % 2)) (d n) k))
            rw [res n k (mem_range.1 hk)]; /-> ⊢ -wt n / tau * ck k * app (SL (1 - (n + p) % 2)) (d n) k * (-wt n / tau * ck k * app (SL (1 - (n + p) % 2)) (d n) k) = … -/ ring
        _ ≤ wt n ^ 2 / 1 ^ 2 * (2 ^ N * (ell * D * (ell * D))) := by
            rw [abs_mul, abs_of_nonneg (by positivity)]; gcongr; /-> ⊢ |…| ≤ 2 ^ N * (ell * D * (ell * D)) -/ exact ck_bound b3 b3
        _ = 2 ^ N * ell ^ 2 * (wt n ^ 2 * (D * D)) := by ring
        _ ≤ _ := mul_le_mul_of_nonneg_left h2 c0
  have n0 := ip_nonneg (M + 1) ψ
  --> n0 : 0 ≤ ip (M + 1) ψ ψ
  have n1 (k) (hk : k < N + 1) : |u 0 k| ≤ √(ip (M + 1) ψ ψ) := by
    refine Real.abs_le_sqrt (le_trans ?_ ((single_le_sum (f := fun k => ψ 0 k * ψ 0 k) (fun _ _ => mul_self_nonneg _) (mem_range.2 hk)).trans
      (single_le_sum (f := fun n => ∑ k ∈ range (N + 1), ψ n k * ψ n k) (fun _ _ => sum_nonneg fun _ _ => mul_self_nonneg _) (mem_range.2 M.succ_pos))))
    --> ⊢ u 0 k ^ 2 ≤ ψ 0 k * ψ 0 k
    have : 1 ≤ ck k ^ 2 := by rw [ck, Real.sq_sqrt (Nat.cast_nonneg _)]; /-> ⊢ 1 ≤ ↑(N.choose k) -/ exact_mod_cast Nat.choose_pos (by omega)
    simp only [ψ, wt]
    --> ⊢ u 0 k ^ 2 ≤ 1 * ck k * u 0 k * (1 * ck k * u 0 k)
    nlinarith [sq_nonneg (u 0 k)]
  have n2 (k) (hk : k < N + 1) : |S0 (u 0) k| ≤ N * √(ip (M + 1) ψ ψ) := by
    have h0 : (0 : ℝ) ≤ (N : ℝ) - k := sub_nonneg.2 (by exact_mod_cast Nat.le_of_lt_succ hk)
    have a : ((N : ℝ) - k) * |u 0 (k + 1)| ≤ ((N : ℝ) - k) * √(ip (M + 1) ψ ψ) := by
      by_cases e : k = N
      --> e : k = N
      · simp [e]
      --> e : ¬k = N
      · exact mul_le_mul_of_nonneg_left (n1 _ (by omega)) h0
    have b := mul_le_mul_of_nonneg_left (n1 (k - 1) (by omega)) (Nat.cast_nonneg (α := ℝ) k)
    --> b : ↑k * |u 0 (k - 1)| ≤ ↑k * √(ip (M + 1) ψ ψ)
    refine (abs_add_le _ _).trans ?_
    --> ⊢ |(↑N - ↑k) * u 0 (k + 1)| + |↑k * u 0 (k - 1)| ≤ ↑N * √(ip (M + 1) ψ ψ)
    rw [abs_mul, abs_mul, abs_of_nonneg h0, Nat.abs_cast]
    --> ⊢ (↑N - ↑k) * |u 0 (k + 1)| + ↑k * |u 0 (k - 1)| ≤ ↑N * √(ip (M + 1) ψ ψ)
    linarith
  have n3 := pow_le_pow_left₀ (abs_nonneg _) (n2 (1 - p) (by omega)) 2
  --> n3 : |S0 (u 0) (1 - p)| ^ 2 ≤ (↑N * √(ip (M + 1) ψ ψ)) ^ 2
  rw [sq_abs, mul_pow, Real.sq_sqrt n0, S0_full hF (by omega) (by omega), show (0 + p) % 2 = p by omega] at n3
  --> n3 : app (SL p) (s 0) (1 - p) ^ 2 ≤ ↑N ^ 2 * ip (M + 1) ψ ψ
  have total (f : ℕ → ℝ) (h : ∀ n, |f n| ≤ 2 ^ N * ell ^ 2 * (4 * small)) : |∑ n ∈ range (M + 1), f n| ≤ η * ip (M + 1) ψ ψ := by
    refine (abs_sum_le_sum_abs _ _).trans ((sum_le_sum fun n _ => h n).trans (le_of_mul_le_mul_left ?_ N0))
    --> ⊢ ↑N ^ 2 * ∑ i ∈ range (M + 1), 2 ^ N * ell ^ 2 * (4 * small) ≤ ↑N ^ 2 * (η * ip (M + 1) ψ ψ)
    rw [sum_const, card_range, nsmul_eq_mul]
    --> ⊢ ↑N ^ 2 * (↑(M + 1) * (2 ^ N * ell ^ 2 * (4 * small))) ≤ ↑N ^ 2 * (η * ip (M + 1) ψ ψ)
    rw [Nat.cast_mul, Nat.cast_ofNat] at hη
    --> hη : 16 * ↑(M + 1) * 2 ^ N * ell ^ 2 * ↑N ^ 2 * small ≤ η * app (SL p) (s 0) (1 - p) ^ 2
    linear_combination hη + mul_le_mul_of_nonneg_left n3 η0 + 12 * big
  refine fine_of (M := M) (ψ := ψ) (fun n k h => by simp [ψ, u, app, hM n _ h]) (fun n k h => ?_)
    (pos_of_mul_pos_right ((sq_pos_of_ne_zero hv).trans_le n3) N0.le) (total _ fun n => (each n).1)
    ((le_abs_self _).trans (total _ fun n => (each n).2))
  --> n k : ℕ;  h : (n + k) % 2 ≠ p  ⊢ ψ n k = 0
  by_cases hk : k < N + 1
  --> hk : k < N + 1
  · refine mul_eq_zero_of_right _ (sum_eq_zero fun c hc => ?_)
    --> c : ℕ;  hc : c ∈ range half  ⊢ full ((n + p) % 2) (↑n - E) k c * s n c = 0
    have := (hF.2.1 ((n + p) % 2) (by omega) k hk c (mem_range.1 hc)).2.2.2.2.resolve_left (by omega)
    --> this : lift ((n + p) % 2) k c = 0 ∧ kern ((n + p) % 2) k c = 0
    simp [full, this]
  --> hk : ¬k < N + 1
  · simp [ψ, ck, Nat.choose_eq_zero_of_lt (show N < k by omega)]

end Dicke
end

/-! A block of steps of the recurrence is the matrix of polynomials that the numerics tabulate. -/
noncomputable section
namespace Dicke
open Finset Numerics
attribute [local irreducible] X small eta ell tau te Numerics.sigma A kern Numerics.lift

lemma pole_cases : pole = 0 ∨ pole = 1 := by decide
lemma dim_eq : dim = 2 * half := rfl
lemma steps_eq : steps = 2 * pairs := rfl
lemma deg_eq : deg = steps + 1 + pole * pairs := rfl

def flow (ν x : ℝ) (s : ℕ → ℝ) : ℕ → ℕ → ℝ
  | 0 => s
  | t + 1 => step (t % 2) (ν + t) (x + t) (flow ν x s t)

def Ev (ν x : ℝ) (f : St) (v : ℝ) : Prop := HasSum (fun a : ℕ × ℕ => f a.1 a.2 * ν ^ a.1 * x ^ a.2) v
def sh (a b : ℕ) (f : St) : St := fun k j => if a ≤ k ∧ b ≤ j then f (k - a) (j - b) else 0

lemma Ev.sh {ν x f v} (h : Ev ν x f v) (a b) : Ev ν x (sh a b f) (ν ^ a * x ^ b * v) := by
  refine ((add_left_injective (a, b)).hasSum_iff fun c hc => ?_).1 ?_
  --> c : ℕ × ℕ;  hc : c ∉ Set.range fun x => x + (a, b)  ⊢ Dicke.sh a b f c.1 c.2 * ν ^ c.1 * x ^ c.2 = 0
  · rw [Dicke.sh, if_neg fun h => hc ⟨(c.1 - a, c.2 - b), Prod.ext (Nat.sub_add_cancel h.1) (Nat.sub_add_cancel h.2)⟩]; /-> ⊢ 0 * ν ^ c.1 * x ^ c.2 = 0 -/ simp
  --> ⊢ HasSum ((fun a_1 => Dicke.sh a b f a_1.1 a_1.2 * ν ^ a_1.1 * x ^ a_1.2) ∘ fun x => x + (a, b)) (ν ^ a * x ^ b * v)
  · refine (HasSum.mul_left (ν ^ a * x ^ b) h).congr_fun fun c => ?_
    --> c : ℕ × ℕ  ⊢ … c = ν ^ a * x ^ b * (f c.1 c.2 * ν ^ c.1 * x ^ c.2)
    simp [Dicke.sh]; /-> ⊢ f c.1 c.2 * ν ^ (c.1 + a) * x ^ (c.2 + b) = ν ^ a * x ^ b * (f c.1 c.2 * ν ^ c.1 * x ^ c.2) -/ ring

lemma F_zero {l k j} (h : l < 2 * k ∨ l + pole * (l / 2) < j + 2 * k) (r c) : F l r c k j = 0 := by
  rw [F, if_pos h]

def Fv (ν x : ℝ) (l r c : ℕ) : ℝ := ∑ k ∈ range (pairs + 1), ∑ j ∈ range (deg + 1), F l r c k j * ν ^ k * x ^ j

lemma F_far {l k j} (hl : l ≤ steps + 1) (h : pairs < k ∨ deg < k + j) (r c) : F l r c k j = 0 := by
  have := steps_eq
  --> this : steps = 2 * pairs
  have d := deg_eq
  --> d : deg = steps + 1 + pole * pairs
  refine F_zero ?_ r c
  --> ⊢ l < 2 * k ∨ l + pole * (l / 2) < j + 2 * k
  rcases pole_cases with e | e <;> rw [e] at d ⊢ <;> omega

lemma F_ev (ν x) {l} (hl : l ≤ steps + 1) (r c) : Ev ν x (F l r c) (Fv ν x l r c) := by
  rw [Fv, ← sum_product']
  --> ⊢ Ev ν x (F l r c) (∑ x_1 ∈ range (pairs + 1) ×ˢ range (deg + 1), F l r c x_1.1 x_1.2 * ν ^ x_1.1 * x ^ x_1.2)
  refine hasSum_sum_of_ne_finset_zero fun a ha => ?_
  --> a : ℕ × ℕ;  ha : a ∉ range (pairs + 1) ×ˢ range (deg + 1)  ⊢ F l r c a.1 a.2 * ν ^ a.1 * x ^ a.2 = 0
  rw [mem_product, mem_range, mem_range] at ha
  --> ha : ¬(a.1 < pairs + 1 ∧ a.2 < deg + 1)
  rw [F_far hl (by omega)]; /-> ⊢ 0 * ν ^ a.1 * x ^ a.2 = 0 -/ simp

lemma Fv_start (ν x) {l} (hl : l < 2) (r c) : Fv ν x l r c = if c = r + (1 - l) * half then 1 else 0 := by
  refine ((F_ev ν x (by omega) r c).unique (hasSum_single (0, 0) fun a ha => ?_)).trans (by rw [F]; simp [hl])
  --> a : ℕ × ℕ;  ha : a ≠ (0, 0)  ⊢ F l r c a.1 a.2 * ν ^ a.1 * x ^ a.2 = 0
  by_cases h : a.1 = 0
  --> h : a.1 = 0
  · have : a.2 ≠ 0 := fun h2 => ha (Prod.ext h h2)
    rw [F]; simp [hl, this]
  --> h : ¬a.1 = 0
  · rw [F_zero (by omega)]; simp

def rho (x : ℝ) (n : ℕ) : ℝ := if pole = 1 then x + 2 * n else 1

lemma Fv_step (hF : Facts) (ν x) {t r} (ht : t < steps) (hr : r < half) (c) :
    Fv ν x (t + 2) r c = ∑ q ∈ range half, (Ash t 0 r q + Ash t 1 r q * x + Ash t 2 r q * x ^ 2) * Fv ν x (t + 1) q c -
      Numerics.sigma * (ν + t) * rho x (t / 2) * Fv ν x t r c := by
  have a (q b) := (F_ev ν x (l := t + 1) (by omega) q c).sh 0 b
  --> a : ∀ (q b : ℕ), Ev ν x (sh 0 b (F (t + 1) q c)) (ν ^ 0 * x ^ b * Fv ν x (t + 1) q c)
  have b (i j) := (F_ev ν x (l := t) (by omega) r c).sh i j
  --> b : ∀ (i j : ℕ), Ev ν x (sh i j (F t r c)) (ν ^ i * x ^ j * Fv ν x t r c)
  have big := (hasSum_sum (s := range half) fun q _ =>
    (((a q 0).mul_left (Ash t 0 r q)).add ((a q 1).mul_left (Ash t 1 r q))).add ((a q 2).mul_left (Ash t 2 r q))).sub
    ((((((b 0 0).mul_left (t : ℝ)).add (b 1 0)).mul_left (rho 0 (t / 2))).add
      ((((b 0 1).mul_left (t : ℝ)).add (b 1 1)).mul_left (pole : ℝ))).mul_left Numerics.sigma)
  refine ((F_ev ν x (by omega) r c).unique (big.congr_fun ?_)).trans ?_
  · rintro ⟨k, j⟩
    --> k j : ℕ  ⊢ (long)
    dsimp only
    by_cases h : t + 2 < 2 * k ∨ t + 2 + pole * ((t + 2) / 2) < j + 2 * k
    --> h : t + 2 < 2 * k ∨ t + 2 + pole * ((t + 2) / 2) < j + 2 * k  ⊢ (long)
    · have z1 (q b) (hb : b < 3) : Ash t b r q * (sh 0 b (F (t + 1) q c) k j * ν ^ k * x ^ j) = 0 := by
        by_cases e : b = 2 ∧ ¬(pole = 1 ∧ t % 2 = 0)
        --> e : b = 2 ∧ ¬(pole = 1 ∧ t % 2 = 0)
        · simp [Ash, e.1, e.2]
        --> e : ¬(b = 2 ∧ ¬(pole = 1 ∧ t % 2 = 0))
        · rw [sh, F_zero (by rcases pole_cases with e | e <;> rw [e] at h ⊢ <;> omega)]; /-> ⊢ Ash t b r q * ((if 0 ≤ k ∧ b ≤ j then 0 else 0) * ν ^ k * x ^ j) = 0 -/ simp
      have z2 (a b) (ha : a ≤ 1) (hb : b ≤ pole) : sh a b (F t r c) k j = 0 := by
        rw [sh, F_zero (by rcases pole_cases with e | e <;> rw [e] at h ⊢ <;> omega)]; /-> ⊢ (if a ≤ k ∧ b ≤ j then 0 else 0) = 0 -/ simp
      rw [F_zero h]
      simp only [z1 _ 0 (by omega), z1 _ 1 (by omega), z1 _ 2 (by omega)]
      --> ⊢ 0 * ν ^ k * x ^ j = ∑ x ∈ range half, (0 + 0 + 0) - sigma * (rho 0 (t / 2) * (↑t * (sh 0 0 (F t r c) k j * ν ^ k * x ^ j) + sh 1 0 (F t r c) k j * ν ^ k * x ^ j) + ↑pole * (↑t * (sh 0 1 (F t r c) k j * ν ^ k * x ^ j) + sh 1 1 (F t r c) k j * ν ^ k * x ^ j))
      rcases pole_cases with e | e <;> simp [z2, e]
    --> h : ¬(t + 2 < 2 * k ∨ t + 2 + pole * ((t + 2) / 2) < j + 2 * k)  ⊢ (long)
    · rw [F, if_neg h, if_neg (by omega), sub_mul, sub_mul, sum_mul, sum_mul]
      simp only [Nat.add_sub_cancel, show t + 2 - 1 = t + 1 by omega, show (t + 2) / 2 - 1 = t / 2 by omega]
      refine congrArg₂ _ (sum_congr rfl fun q hq => ?_) ?_
      --> q : ℕ;  hq : q ∈ range half
      --> ⊢ (if r ≤ q + 1 ∧ q ≤ r + 1 then (Ash t 0 r q * F (t + 1) q c k j + if 1 ≤ j then Ash t 1 r q * F (t + 1) q c k (j - 1) else 0) + if 2 ≤ j then Ash t 2 r q * F (t + 1) q c k (j - 2) else 0 else 0) * ν ^ k * x ^ j = Ash t 0 r q * (sh 0 0 (F (t + 1) q c) k j * ν ^ k * x ^ j) + Ash t 1 r q * (sh 0 1 (F (t + 1) q c) k j * ν ^ k * x ^ j) + Ash t 2 r q * (sh 0 2 (F (t + 1) q c) k j * ν ^ k * x ^ j)
      · by_cases near : r ≤ q + 1 ∧ q ≤ r + 1
        --> near : r ≤ q + 1 ∧ q ≤ r + 1
        · simp only [if_pos near, sh, zero_le, true_and, if_true, Nat.sub_zero]
          --> ⊢ (… + …) * ν ^ k * x ^ j = Ash t 0 r q * (F (t + 1) q c k j * ν ^ k * x ^ j) + Ash t 1 r q * ((if 1 ≤ j then F (t + 1) q c k (j - 1) else 0) * ν ^ k * x ^ j) + Ash t 2 r q * ((if 2 ≤ j then F (t + 1) q c k (j - 2) else 0) * ν ^ k * x ^ j)
          split_ifs <;> ring
        --> near : ¬(r ≤ q + 1 ∧ q ≤ r + 1)
        · have := (hF.2.2.1 (t % 2) (by omega) r hr q (mem_range.1 hq)).2.resolve_left near
          --> this : A (t % 2) 0 r q = 0 ∧ A (t % 2) 1 r q = 0 ∧ A (t % 2) 2 r q = 0
          simp [Ash, this]
      · rcases pole_cases with e | e <;> simp only [sh, rho, e, zero_le, true_and, and_true, if_true, Nat.sub_zero] <;>
          by_cases h1 : 1 ≤ k <;> by_cases h2 : 1 ≤ j <;>
          simp only [h1, h2, zero_ne_one, if_true, if_false, and_true, and_false] <;> push_cast <;> ring
  --> ⊢ ∑ i ∈ range half, (Ash t 0 r i * (ν ^ 0 * x ^ 0 * Fv ν x (t + 1) i c) + Ash t 1 r i * (ν ^ 0 * x ^ 1 * Fv ν x (t + 1) i c) + Ash t 2 r i * (ν ^ 0 * x ^ 2 * Fv ν x (t + 1) i c)) - sigma * (rho 0 (t / 2) * (↑t * (ν ^ 0 * x ^ 0 * Fv ν x t r c) + ν ^ 1 * x ^ 0 * Fv ν x t r c) + ↑pole * (↑t * (ν ^ 0 * x ^ 1 * Fv ν x t r c) + ν ^ 1 * x ^ 1 * Fv ν x t r c)) = …
  · refine congrArg₂ _ (sum_congr rfl fun q _ => by ring) ?_
    --> ⊢ sigma * (rho 0 (t / 2) * (↑t * (ν ^ 0 * x ^ 0 * Fv ν x t r c) + ν ^ 1 * x ^ 0 * Fv ν x t r c) + ↑pole * (↑t * (ν ^ 0 * x ^ 1 * Fv ν x t r c) + ν ^ 1 * x ^ 1 * Fv ν x t r c)) = sigma * (ν + ↑t) * rho x (t / 2) * Fv ν x t r c
    rcases pole_cases with e | e <;> simp only [rho, e, zero_ne_one, if_true, if_false] <;> push_cast <;> ring

def Qn (x : ℝ) (n : ℕ) : ℝ := ∏ j ∈ range (pole * n), (x + 2 * j)
lemma Qn_succ (x n) : Qn x (n + 1) = Qn x n * rho x n := by
  rcases pole_cases with e | e <;> simp [Qn, rho, e, prod_range_succ]

lemma Fv_flow (hF : Facts) (ν) {x : ℝ} (hx : ∀ t : ℕ, x + t ≠ 0) (s) {t} (ht : t ≤ steps) : ∀ r < half,
    ∑ c ∈ range dim, Fv ν x (t + 1) r c * s c = Qn x ((t + 1) / 2) * flow ν x s t r ∧
    ∑ c ∈ range dim, Fv ν x t r c * s c = Qn x (t / 2) * flow ν x s t (half + r) := by
  have hd := dim_eq
  --> hd : dim = 2 * half
  induction t with
  | zero =>
    --> ht : 0 ≤ steps
    --> ⊢ ∀ r < half, ∑ c ∈ range dim, Fv ν x (0 + 1) r c * s c = Qn x ((0 + 1) / 2) * flow ν x s 0 r ∧ ∑ c ∈ range dim, Fv ν x 0 r c * s c = Qn x (0 / 2) * flow ν x s 0 (half + r)
    intro r hr
    --> r : ℕ;  hr : r < half
    simp [Fv_start, Qn, flow, show r < dim by omega, show r + half < dim by omega, add_comm half]
  | succ t ih =>
    --> ih : t ≤ steps → ∀ r < half, ∑ c ∈ range dim, Fv ν x (t + 1) r c * s c = Qn x ((t + 1) / 2) * flow ν x s t r ∧ ∑ c ∈ range dim, Fv ν x t r c * s c = Qn x (t / 2) * flow ν x s t (half + r)
    --> ht : t + 1 ≤ steps
    --> ⊢ ∀ r < half, ∑ c ∈ range dim, Fv ν x (t + 1 + 1) r c * s c = Qn x ((t + 1 + 1) / 2) * flow ν x s (t + 1) r ∧ … = Qn x ((t + 1) / 2) * flow ν x s (t + 1) (half + r)
    intro r hr
    --> r : ℕ;  hr : r < half
    replace ih := ih (by omega)
    --> ih : ∀ r < half, ∑ c ∈ range dim, Fv ν x (t + 1) r c * s c = Qn x ((t + 1) / 2) * flow ν x s t r ∧ ∑ c ∈ range dim, Fv ν x t r c * s c = Qn x (t / 2) * flow ν x s t (half + r)
    refine ⟨?_, by simpa [flow, step] using (ih r hr).1⟩
    --> ⊢ ∑ c ∈ range dim, Fv ν x (t + 1 + 1) r c * s c = Qn x ((t + 1 + 1) / 2) * flow ν x s (t + 1) r
    simp only [Fv_step hF ν x ht hr, sub_mul, sum_mul, sum_sub_distrib, mul_assoc _ (Fv _ _ _ _ _)]
    --> ⊢ ∑ x_1 ∈ range dim, ∑ x_2 ∈ range half, (Ash t 0 r x_2 + Ash t 1 r x_2 * x + Ash t 2 r x_2 * x ^ 2) * (Fv ν x (t + 1) x_2 x_1 * s x_1) - ∑ x_1 ∈ range dim, sigma * (ν + ↑t) * rho x (t / 2) * (Fv ν x t r x_1 * s x_1) = …
    rw [sum_comm]
    --> ⊢ ∑ y ∈ range half, ∑ x_1 ∈ range dim, (Ash t 0 r y + Ash t 1 r y * x + Ash t 2 r y * x ^ 2) * (Fv ν x (t + 1) y x_1 * s x_1) - … = …
    simp only [← mul_sum]
    --> ⊢ ∑ x_1 ∈ range half, (Ash t 0 r x_1 + Ash t 1 r x_1 * x + Ash t 2 r x_1 * x ^ 2) * ∑ i ∈ range dim, Fv ν x (t + 1) x_1 i * s i - sigma * (ν + ↑t) * rho x (t / 2) * ∑ i ∈ range dim, Fv ν x t r i * s i = …
    rw [(ih r hr).2, flow, step, if_pos hr, show (t + 1 + 1) / 2 = t / 2 + 1 by omega, mul_sub, app, mul_sum]
    --> ⊢ … - sigma * (ν + ↑t) * rho x (t / 2) * (Qn x (t / 2) * flow ν x s t (half + r)) = ∑ i ∈ range half, Qn x (t / 2 + 1) * (Amat (t % 2) (x + ↑t) r i * flow ν x s t i) - Qn x (t / 2 + 1) * (sigma * (ν + ↑t) * flow ν x s t (half + r))
    refine congrArg₂ _ (sum_congr rfl fun q hq => ?_) (by rw [Qn_succ]; /-> ⊢ … = Qn x (t / 2) * rho x (t / 2) * … -/ ring)
    --> q : ℕ;  hq : q ∈ range half
    --> ⊢ (Ash t 0 r q + Ash t 1 r q * x + Ash t 2 r q * x ^ 2) * ∑ i ∈ range dim, Fv ν x (t + 1) q i * s i = Qn x (t / 2 + 1) * (Amat (t % 2) (x + ↑t) r q * flow ν x s t q)
    rw [mem_range] at hq
    --> hq : q < half
    rw [(ih q hq).1]
    --> ⊢ … * (Qn x ((t + 1) / 2) * flow ν x s t q) = …
    have := hx t
    --> this : x + ↑t ≠ 0
    by_cases e : pole = 1 ∧ t % 2 = 0
    --> e : pole = 1 ∧ t % 2 = 0
    · have h2 : (2 : ℝ) * (t / 2 : ℕ) = t := by exact_mod_cast (by omega : 2 * (t / 2) = t)
      rw [Qn_succ, rho, if_pos e.1, h2, show (t + 1) / 2 = t / 2 by omega]
      --> ⊢ … * (Qn x (t / 2) * flow ν x s t q) = Qn x (t / 2) * (x + ↑t) * …
      simp only [Ash, if_pos e, Amat]
      norm_num; field_simp; /-> ⊢ (↑t * (↑t * A (t % 2) 0 r q + A (t % 2) 1 r q) + A (t % 2) 2 r q + (↑t * A (t % 2) 0 r q + A (t % 2) 1 r q + ↑t * A (t % 2) 0 r q) * x + A (t % 2) 0 r q * x ^ 2) * Qn x (t / 2) * flow ν x s t q = Qn x (t / 2) * flow ν x s t q * ((x + ↑t) * (A (t % 2) 0 r q * (x + ↑t) + A (t % 2) 1 r q) + A (t % 2) 2 r q) -/ ring
    --> e : ¬(pole = 1 ∧ t % 2 = 0)
    · have h2 : Qn x (t / 2 + 1) = Qn x ((t + 1) / 2) := by
        rcases pole_cases with e | e
        --> e : pole = 0
        · simp [Qn, e]
        --> e : pole = 1
        · congr 1; /-> ⊢ t / 2 + 1 = (t + 1) / 2 -/ omega
      simp only [Ash, if_neg e, Amat, h2, (hF.2.2.1 (t % 2) (by omega) r hr q hq).1.resolve_left e]
      --> ⊢ ((if True then ↑t * A (t % 2) 0 r q + A (t % 2) 1 r q else if 0 = 1 then A (t % 2) 0 r q else 0) + (if 1 = 0 then ↑t * A (t % 2) 0 r q + A (t % 2) 1 r q else if True then A (t % 2) 0 r q else 0) * x + (if 2 = 0 then ↑t * A (t % 2) 0 r q + A (t % 2) 1 r q else if 2 = 1 then A (t % 2) 0 r q else 0) * x ^ 2) * … = Qn x ((t + 1) / 2) * (((x + ↑t) * A (t % 2) 0 r q + A (t % 2) 1 r q + 0 / (x + ↑t)) * flow ν x s t q)
      norm_num; /-> ⊢ (… + A (t % 2) 0 r q * x) * … = Qn x ((t + 1) / 2) * (((x + ↑t) * A (t % 2) 0 r q + A (t % 2) 1 r q) * flow ν x s t q) -/ ring

def Tm (ν x : ℝ) (r c : ℕ) : ℝ := ∑ k ∈ range (pairs + 1), ∑ j ∈ range (deg + 1), whole r c k j * ν ^ k * x ^ j

theorem Tm_flow (hF : Facts) (ν) {x : ℝ} (hx : ∀ t : ℕ, x + t ≠ 0) (s) {r} (hr : r < dim) :
    ∑ c ∈ range dim, Tm ν x r c * s c = Qn x pairs * flow ν x s steps r := by
  have hd := dim_eq
  --> hd : dim = 2 * half
  have hs := steps_eq
  --> hs : steps = 2 * pairs
  have := Fv_flow hF ν hx s le_rfl
  --> this : ∀ r < half, ∑ c ∈ range dim, Fv ν x (steps + 1) r c * s c = Qn x ((steps + 1) / 2) * flow ν x s steps r ∧ ∑ c ∈ range dim, Fv ν x steps r c * s c = Qn x (steps / 2) * flow ν x s steps (half + r)
  rw [show (steps + 1) / 2 = pairs by omega, show steps / 2 = pairs by omega] at this
  --> this : ∀ r < half, … = Qn x pairs * flow ν x s steps r ∧ … = Qn x pairs * flow ν x s steps (half + r)
  by_cases h : r < half
  --> h : r < half
  · simpa only [Tm, whole, if_pos h, Fv] using (this r h).1
  --> h : ¬r < half
  · simpa only [Tm, whole, if_neg h, Fv, show half + (r - half) = r by omega] using (this (r - half) (by omega)).2

lemma taylor_shift (a : ℕ → ℝ) (n : ℕ) (y c : ℝ) : ∑ m ∈ range n, a m * (y + c) ^ m =
    ∑ k ∈ range n, ∑ j ∈ range (n - k), a (k + j) * (k + j).choose k * y ^ k * c ^ j := by
  rw [← sum_range_diag_flip]
  --> ⊢ ∑ m ∈ range n, a m * (y + c) ^ m = ∑ m ∈ range n, ∑ k ∈ range (m + 1), a (k + (m - k)) * ↑((k + (m - k)).choose k) * y ^ k * c ^ (m - k)
  refine sum_congr rfl fun m _ => ?_
  --> m : ℕ;  x✝ : m ∈ range n
  --> ⊢ a m * (y + c) ^ m = ∑ k ∈ range (m + 1), a (k + (m - k)) * ↑((k + (m - k)).choose k) * y ^ k * c ^ (m - k)
  rw [add_pow, mul_sum]
  --> ⊢ ∑ i ∈ range (m + 1), a m * (y ^ i * c ^ (m - i) * ↑(m.choose i)) = …
  exact sum_congr rfl fun k hk => by rw [Nat.add_sub_cancel' (mem_range_succ_iff.1 hk)]; /-> k : ℕ;  hk : k ∈ range (m + 1)  ⊢ a m * (y ^ k * c ^ (m - k) * ↑(m.choose k)) = a m * ↑(m.choose k) * y ^ k * c ^ (m - k) -/ ring

theorem Tm_poly (p : ℕ) (y w : ℝ) (r c) : Tm (y + ((centre * steps : ℕ) - p)) (y + w) r c =
    ∑ i ∈ range (deg + 1), ∑ j ∈ range (deg + 1 - i), poly p i r c j * y ^ i * w ^ j := by
  have h1 : Tm (y + ((centre * steps : ℕ) - p)) (y + w) r c =
      ∑ k ∈ range (pairs + 1), ∑ j ∈ range (deg + 1), moved p r c j k * y ^ k * (y + w) ^ j := by
    rw [Tm, sum_comm, eq_comm, sum_comm]
    --> ⊢ ∑ y_1 ∈ range (deg + 1), ∑ x ∈ range (pairs + 1), moved p r c y_1 x * y ^ x * (y + w) ^ y_1 = ∑ y_1 ∈ range (deg + 1), ∑ x ∈ range (pairs + 1), whole r c x y_1 * (y + (↑(centre * steps) - ↑p)) ^ x * (y + w) ^ y_1
    refine sum_congr rfl fun j _ => ?_
    --> j : ℕ;  x✝ : j ∈ range (deg + 1)
    --> ⊢ ∑ x ∈ range (pairs + 1), moved p r c j x * y ^ x * (y + w) ^ j = ∑ x ∈ range (pairs + 1), whole r c x j * (y + (↑(centre * steps) - ↑p)) ^ x * (y + w) ^ j
    rw [← sum_mul, ← sum_mul, taylor_shift]
    --> ⊢ (∑ i ∈ range (pairs + 1), moved p r c j i * y ^ i) * (y + w) ^ j = (∑ k ∈ range (pairs + 1), ∑ j_1 ∈ range (pairs + 1 - k), whole r c (k + j_1) j * ↑((k + j_1).choose k) * y ^ k * (↑(centre * steps) - ↑p) ^ j_1) * (y + w) ^ j
    refine congrArg (· * _) (sum_congr rfl fun k _ => ?_)
    --> k : ℕ;  x✝ : k ∈ range (pairs + 1)  ⊢ moved p r c j k * y ^ k = …
    rw [moved, sum_mul]
    --> ⊢ ∑ i ∈ range (pairs + 1 - k), whole r c (k + i) j * shift p k i * y ^ k = …
    exact sum_congr rfl fun a _ => by rw [shift, binom]; /-> a : ℕ;  x✝ : a ∈ range (pairs + 1 - k)  ⊢ whole r c (k + a) j * (↑((k + a).choose k) * (↑(centre * steps) - ↑p) ^ a) * y ^ k = whole r c (k + a) j * ↑((k + a).choose k) * y ^ k * (↑(centre * steps) - ↑p) ^ a -/ ring
  have h2 (j k) (h : deg < j + k) : moved p r c j k = 0 := sum_eq_zero fun a _ => by
    --> j k : ℕ;  h : deg < j + k;  a : ℕ;  x✝ : a ∈ range (pairs + 1 - k)
    --> ⊢ whole r c (k + a) j * shift p k a = 0
    rw [whole, F_far le_rfl (by omega), F_far (by omega) (by omega)]; /-> ⊢ (if r < half then 0 else 0) * shift p k a = 0 -/ simp
  have h3 : ∑ i ∈ range (deg + 1), ∑ j ∈ range (deg + 1 - i), poly p i r c j * y ^ i * w ^ j =
      ∑ i ∈ range (deg + 1), ∑ j ∈ range (deg + 1 - i), ∑ k ∈ range (min i pairs + 1),
        moved p r c (i + j - k) k * binom (i + j - k) j * y ^ i * w ^ j :=
    sum_congr rfl fun i hi => sum_congr rfl fun j hj => by
      --> i : ℕ;  hi : i ∈ range (deg + 1);  j : ℕ;  hj : j ∈ range (deg + 1 - i)
      --> ⊢ poly p i r c j * y ^ i * w ^ j = ∑ k ∈ range (min i pairs + 1), moved p r c (i + j - k) k * binom (i + j - k) j * y ^ i * w ^ j
      rw [mem_range] at hi hj
      --> hi : i < deg + 1;  hj : j < deg + 1 - i
      rw [poly, if_pos (by omega), sum_mul, sum_mul]
  rw [h1, h3]
  --> ⊢ ∑ k ∈ range (pairs + 1), ∑ j ∈ range (deg + 1), moved p r c j k * y ^ k * (y + w) ^ j = ∑ i ∈ range (deg + 1), ∑ j ∈ range (deg + 1 - i), ∑ k ∈ range (min i pairs + 1), moved p r c (i + j - k) k * binom (i + j - k) j * y ^ i * w ^ j
  simp only [taylor_shift]
  --> ⊢ ∑ x ∈ range (pairs + 1), ∑ k ∈ range (deg + 1), ∑ j ∈ range (deg + 1 - k), moved p r c (k + j) x * y ^ x * ↑((k + j).choose k) * y ^ k * w ^ j = …
  simp only [sum_sigma']
  refine (sum_of_injOn (fun a => ⟨a.2.2, a.1 - a.2.2, a.2.1⟩) ?_ ?_ ?_ ?_).symm
  --> ⊢ Set.InjOn (fun a => ⟨a.snd.snd, ⟨a.fst - a.snd.snd, a.snd.fst⟩⟩) ↑((range (deg + 1)).sigma fun a => (range (deg + 1 - a)).sigma fun a_1 => range (min a pairs + 1))
  · rintro ⟨i, j, k⟩ h ⟨i', j', k'⟩ h' e
    --> i j k : ℕ
    --> h : ⟨i, ⟨j, k⟩⟩ ∈ ↑((range (deg + 1)).sigma fun a => (range (deg + 1 - a)).sigma fun a_1 => range (min a pairs + 1))
    --> i' j' k' : ℕ
    --> h' : ⟨i', ⟨j', k'⟩⟩ ∈ ↑((range (deg + 1)).sigma fun a => (range (deg + 1 - a)).sigma fun a_1 => range (min a pairs + 1))
    --> e : (fun a => ⟨a.snd.snd, ⟨a.fst - a.snd.snd, a.snd.fst⟩⟩) ⟨i, ⟨j, k⟩⟩ = (fun a => ⟨a.snd.snd, ⟨a.fst - a.snd.snd, a.snd.fst⟩⟩) ⟨i', ⟨j', k'⟩⟩
    --> ⊢ ⟨i, ⟨j, k⟩⟩ = ⟨i', ⟨j', k'⟩⟩
    simp only [mem_coe, mem_sigma, mem_range, Sigma.mk.injEq, heq_eq_eq] at h h' e ⊢
    --> h : i < deg + 1 ∧ j < deg + 1 - i ∧ k < min i pairs + 1
    --> h' : i' < deg + 1 ∧ j' < deg + 1 - i' ∧ k' < min i' pairs + 1;  e : k = k' ∧ i - k = i' - k' ∧ j = j'
    --> ⊢ i = i' ∧ j = j' ∧ k = k'
    omega
  --> ⊢ Set.MapsTo (fun a => ⟨a.snd.snd, ⟨a.fst - a.snd.snd, a.snd.fst⟩⟩) ↑((range (deg + 1)).sigma fun a => (range (deg + 1 - a)).sigma fun a_1 => range (min a pairs + 1)) ↑((range (pairs + 1)).sigma fun a => (range (deg + 1)).sigma fun a => range (deg + 1 - a))
  · rintro ⟨i, j, k⟩ h
    --> i j k : ℕ
    --> h : ⟨i, ⟨j, k⟩⟩ ∈ ↑((range (deg + 1)).sigma fun a => (range (deg + 1 - a)).sigma fun a_1 => range (min a pairs + 1))
    --> ⊢ … ⟨i, ⟨j, k⟩⟩ ∈ …
    simp only [mem_coe, mem_sigma, mem_range] at h ⊢
    --> h : i < deg + 1 ∧ j < deg + 1 - i ∧ k < min i pairs + 1
    --> ⊢ k < pairs + 1 ∧ i - k < deg + 1 ∧ j < deg + 1 - (i - k)
    omega
  --> ⊢ ∀ i ∈ (range (pairs + 1)).sigma fun a => (range (deg + 1)).sigma fun a => range (deg + 1 - a), i ∉ (fun a => ⟨a.snd.snd, ⟨a.fst - a.snd.snd, a.snd.fst⟩⟩) '' ↑((range (deg + 1)).sigma fun a => (range (deg + 1 - a)).sigma fun a_1 => range (min a pairs + 1)) → moved p r c (i.snd.fst + i.snd.snd) i.fst * y ^ i.fst * ↑((i.snd.fst + i.snd.snd).choose i.snd.fst) * y ^ i.snd.fst * w ^ i.snd.snd = 0
  · rintro ⟨k, i, j⟩ h e
    --> k i j : ℕ
    --> h : ⟨k, ⟨i, j⟩⟩ ∈ (range (pairs + 1)).sigma fun a => (range (deg + 1)).sigma fun a => range (deg + 1 - a)
    --> e : ⟨k, ⟨i, j⟩⟩ ∉ (fun a => ⟨a.snd.snd, ⟨a.fst - a.snd.snd, a.snd.fst⟩⟩) '' ↑((range (deg + 1)).sigma fun a => (range (deg + 1 - a)).sigma fun a_1 => range (min a pairs + 1))
    --> ⊢ moved p r c (⟨k, ⟨i, j⟩⟩.snd.fst + ⟨k, ⟨i, j⟩⟩.snd.snd) ⟨k, ⟨i, j⟩⟩.fst * y ^ ⟨k, ⟨i, j⟩⟩.fst * ↑((⟨k, ⟨i, j⟩⟩.snd.fst + ⟨k, ⟨i, j⟩⟩.snd.snd).choose ⟨k, ⟨i, j⟩⟩.snd.fst) * y ^ ⟨k, ⟨i, j⟩⟩.snd.fst * w ^ ⟨k, ⟨i, j⟩⟩.snd.snd = 0
    rw [h2]; /-> ⊢ 0 * y ^ ⟨k, ⟨i, j⟩⟩.fst * … * y ^ ⟨k, ⟨i, j⟩⟩.snd.fst * w ^ ⟨k, ⟨i, j⟩⟩.snd.snd = 0 -/ · simp
    --> ⊢ deg < ⟨k, ⟨i, j⟩⟩.snd.fst + ⟨k, ⟨i, j⟩⟩.snd.snd + ⟨k, ⟨i, j⟩⟩.fst
    by_contra c
    --> h1 : Tm (y + (↑(centre * steps) - ↑p)) (y + w) r c✝ = ∑ k ∈ range (pairs + 1), ∑ j ∈ range (deg + 1), moved p r c✝ j k * y ^ k * (y + w) ^ j
    --> h2 : ∀ (j k : ℕ), deg < j + k → moved p r c✝ j k = 0
    --> h3 : ∑ i ∈ range (deg + 1), ∑ j ∈ range (deg + 1 - i), poly p i r c✝ j * y ^ i * w ^ j = ∑ i ∈ range (deg + 1), ∑ j ∈ range (deg + 1 - i), ∑ k ∈ range (min i pairs + 1), moved p r c✝ (i + j - k) k * binom (i + j - k) j * y ^ i * w ^ j
    --> c : ¬deg < ⟨k, ⟨i, j⟩⟩.snd.fst + ⟨k, ⟨i, j⟩⟩.snd.snd + ⟨k, ⟨i, j⟩⟩.fst  ⊢ False
    refine e ⟨⟨i + k, j, k⟩, ?_, by simp⟩
    --> ⊢ ⟨i + k, ⟨j, k⟩⟩ ∈ ↑((range (deg + 1)).sigma fun a => (range (deg + 1 - a)).sigma fun a_1 => range (min a pairs + 1))
    simp only [mem_coe, mem_sigma, mem_range] at h c ⊢
    --> c : ¬deg < i + j + k;  h : k < pairs + 1 ∧ i < deg + 1 ∧ j < deg + 1 - i
    --> ⊢ i + k < deg + 1 ∧ j < deg + 1 - (i + k) ∧ k < min (i + k) pairs + 1
    omega
  · rintro ⟨i, j, k⟩ h
    --> i j k : ℕ
    --> h : ⟨i, ⟨j, k⟩⟩ ∈ (range (deg + 1)).sigma fun a => (range (deg + 1 - a)).sigma fun a_1 => range (min a pairs + 1)
    --> ⊢ (long)
    simp only [mem_sigma, mem_range] at h
    --> h : i < deg + 1 ∧ j < deg + 1 - i ∧ k < min i pairs + 1  ⊢ (long)
    obtain ⟨i, rfl⟩ := Nat.exists_eq_add_of_le (show k ≤ i by omega)
    --> h : k + i < deg + 1 ∧ j < deg + 1 - (k + i) ∧ k < min (k + i) pairs + 1  ⊢ (long)
    simp only [show k + i + j - k = i + j by omega, Nat.add_sub_cancel_left, binom, Nat.choose_symm_add (a := i) (b := j)]
    --> ⊢ moved p r c (i + j) k * ↑((i + j).choose j) * y ^ (k + i) * w ^ j = moved p r c (i + j) k * y ^ k * ↑((i + j).choose j) * y ^ i * w ^ j
    ring

end Dicke
end

/-! Arithmetic on lists of digits in base `X`. -/
noncomputable section
namespace Dicke
open Finset Numerics
attribute [local irreducible] Numerics.sigma X small eta z level mass poly power zDigit saved poles slack

lemma X_ge : 2 ≤ X := by rw [X]; /-> ⊢ 2 ≤ 2 ^ 6982 -/ exact le_self_pow₀ one_le_two (by decide)
lemma X_pos : 0 < X := two_pos.trans_le X_ge

def num (K : ℕ) (v : ℕ → ℝ) : ℝ := ∑ k ∈ range K, v k * X ^ k
def lead (T : ℕ → ℝ) (j : ℕ) : ℝ := ∑ i ∈ range (j + 1), T i * X ^ (j - i)
/-- Each of the first `K` truncations of the expansion `T` is within `ε` of `w`, in units of its last place. -/
def Approx (w : ℝ) (T : ℕ → ℝ) (ε : ℝ) (K : ℕ) : Prop := ∀ j < K, |w * X ^ j - lead T j| ≤ ε
def conv (K : ℕ) (T v : ℕ → ℝ) (k : ℕ) : ℝ := ∑ i ∈ range (K - k), T i * v (k + i)

lemma lead_succ (T j) : lead T (j + 1) = lead T j * X + T (j + 1) := by
  rw [lead, sum_range_succ, Nat.sub_self, pow_zero, mul_one, lead, sum_mul]
  --> ⊢ ∑ x ∈ range (j + 1), T x * X ^ (j + 1 - x) + T (j + 1) = ∑ i ∈ range (j + 1), T i * X ^ (j - i) * X + T (j + 1)
  refine congrArg (· + _) (sum_congr rfl fun i hi => ?_)
  --> i : ℕ;  hi : i ∈ range (j + 1)  ⊢ T i * X ^ (j + 1 - i) = T i * X ^ (j - i) * X
  rw [Nat.sub_add_comm (mem_range_succ_iff.1 hi)]; /-> ⊢ T i * X ^ (j - i + 1) = T i * X ^ (j - i) * X -/ ring

lemma Approx.mono {w T ε ε' K K'} (h : Approx w T ε K) (h1 : ε ≤ ε') (h2 : K' ≤ K) : Approx w T ε' K' :=
  fun j hj => (h j (by omega)).trans h1
lemma Approx.mul {w T ε K} (h : Approx w T ε K) (c : ℝ) : Approx (c * w) (fun k => c * T k) (|c| * ε) K := fun j hj => by
  --> ⊢ |c * w * X ^ j - lead (fun k => c * T k) j| ≤ |c| * ε
  simp only [lead, mul_assoc, ← mul_sum, ← mul_sub, abs_mul]
  --> ⊢ |c| * |w * X ^ j - ∑ i ∈ range (j + 1), T i * X ^ (j - i)| ≤ |c| * ε
  exact mul_le_mul_of_nonneg_left (h j hj) (abs_nonneg c)
lemma Approx.sum {w ε : ℕ → ℝ} {T : St} {K n} (h : ∀ a < n, Approx (w a) (T a) (ε a) K) :
    Approx (∑ a ∈ range n, w a) (fun k => ∑ a ∈ range n, T a k) (∑ a ∈ range n, ε a) K := fun j hj => by
  --> ⊢ |(∑ a ∈ range n, w a) * X ^ j - lead (fun k => ∑ a ∈ range n, T a k) j| ≤ ∑ a ∈ range n, ε a
  simp only [lead, sum_mul]
  --> ⊢ |∑ i ∈ range n, w i * X ^ j - ∑ x ∈ range (j + 1), ∑ i ∈ range n, T i x * X ^ (j - x)| ≤ ∑ a ∈ range n, ε a
  rw [sum_comm, ← sum_sub_distrib]
  --> ⊢ |∑ x ∈ range n, (w x * X ^ j - ∑ x_1 ∈ range (j + 1), T x x_1 * X ^ (j - x_1))| ≤ ∑ a ∈ range n, ε a
  exact (abs_sum_le_sum_abs _ _).trans (sum_le_sum fun a ha => h a (mem_range.1 ha) j hj)

lemma Approx.conv {w T ε K} (h : Approx w T ε K) (v) : |w * num K v - num K (conv K T v)| ≤ ε * ∑ k ∈ range K, |v k| := by
  have : num K (Dicke.conv K T v) = ∑ j ∈ range K, lead T j * v j := by
    simp only [num, Dicke.conv, sum_mul, lead]
    --> ⊢ ∑ k ∈ range K, ∑ i ∈ range (K - k), T i * v (k + i) * X ^ k = ∑ j ∈ range K, ∑ i ∈ range (j + 1), T i * X ^ (j - i) * v j
    rw [← sum_range_diag_flip]
    --> ⊢ ∑ m ∈ range K, ∑ k ∈ range (m + 1), T (m - k) * v (k + (m - k)) * X ^ k = …
    refine sum_congr rfl fun j _ => ?_
    --> j : ℕ;  x✝ : j ∈ range K
    --> ⊢ ∑ k ∈ range (j + 1), T (j - k) * v (k + (j - k)) * X ^ k = ∑ i ∈ range (j + 1), T i * X ^ (j - i) * v j
    rw [← sum_range_reflect]
    --> ⊢ ∑ j_1 ∈ range (j + 1), T (j - (j + 1 - 1 - j_1)) * v (j + 1 - 1 - j_1 + (j - (j + 1 - 1 - j_1))) * X ^ (j + 1 - 1 - j_1) = …
    refine sum_congr rfl fun i hi => ?_
    --> i : ℕ;  hi : i ∈ range (j + 1)
    --> ⊢ T (j - (j + 1 - 1 - i)) * v (j + 1 - 1 - i + (j - (j + 1 - 1 - i))) * X ^ (j + 1 - 1 - i) = T i * X ^ (j - i) * v j
    rw [mem_range] at hi
    --> hi : i < j + 1
    rw [show j + 1 - 1 - i = j - i by omega, show j - (j - i) = i by omega, show j - i + i = j by omega]; /-> ⊢ T i * v j * X ^ (j - i) = T i * X ^ (j - i) * v j -/ ring
  rw [this, num, mul_sum, mul_sum, ← sum_sub_distrib]
  --> ⊢ |∑ x ∈ range K, (w * (v x * X ^ x) - lead T x * v x)| ≤ ∑ i ∈ range K, ε * |v i|
  refine (abs_sum_le_sum_abs _ _).trans (sum_le_sum fun j hj => ?_)
  --> j : ℕ;  hj : j ∈ range K  ⊢ |w * (v j * X ^ j) - lead T j * v j| ≤ ε * |v j|
  rw [show w * (v j * X ^ j) - lead T j * v j = (w * X ^ j - lead T j) * v j by ring, abs_mul]
  --> ⊢ |w * X ^ j - lead T j| * |v j| ≤ ε * |v j|
  exact mul_le_mul_of_nonneg_right (h j (mem_range.1 hj)) (abs_nonneg _)

lemma num_bound {K v} (h : ∀ k < K, |v k| ≤ 3 * X) : |num K v| ≤ 6 * X ^ K := by
  induction K with
  --> h : ∀ k < 0, |v k| ≤ 3 * X  ⊢ |num 0 v| ≤ 6 * X ^ 0
  | zero => simp [num]
  | succ K ih =>
    --> ih : (∀ k < K, |v k| ≤ 3 * X) → |num K v| ≤ 6 * X ^ K;  h : ∀ k < K + 1, |v k| ≤ 3 * X
    --> ⊢ |num (K + 1) v| ≤ 6 * X ^ (K + 1)
    have a := ih fun k hk => h k (by omega)
    --> a : |num K v| ≤ 6 * X ^ K
    have b := pow_pos X_pos K
    --> b : 0 < X ^ K
    rw [num, sum_range_succ, ← num]
    --> ⊢ |num K v + v K * X ^ K| ≤ 6 * X ^ (K + 1)
    refine (abs_add_le _ _).trans ?_
    --> ⊢ |num K v| + |v K * X ^ K| ≤ 6 * X ^ (K + 1)
    rw [abs_mul, abs_of_pos b]
    --> ⊢ |num K v| + |v K| * X ^ K ≤ 6 * X ^ (K + 1)
    linear_combination a + X ^ K * h K (by omega) + 3 * X ^ K * X_ge

lemma approx_digits {K v w e j} (h : ∀ k < K, |v k| ≤ 3 * X) (hj : j < K) (hw : |w * X ^ (K - 1) - num K v| ≤ e * X ^ (K - 1 - j)) :
    |w * X ^ j - lead (fun i => v (K - 1 - i)) j| ≤ e + 6 := by
  obtain ⟨n, rfl⟩ : ∃ n, K = n + (j + 1) := ⟨K - 1 - j, by omega⟩
  --> ⊢ |w * X ^ j - lead (fun i => v (n + (j + 1) - 1 - i)) j| ≤ e + 6
  have e1 : num (n + (j + 1)) v = num n v + lead (fun i => v (n + (j + 1) - 1 - i)) j * X ^ n := by
    rw [num, sum_range_add, lead, sum_mul, ← sum_range_reflect _ (j + 1)]
    --> ⊢ ∑ x ∈ range n, v x * X ^ x + ∑ j_1 ∈ range (j + 1), v (n + (j + 1 - 1 - j_1)) * X ^ (n + (j + 1 - 1 - j_1)) = num n v + ∑ i ∈ range (j + 1), v (n + (j + 1) - 1 - i) * X ^ (j - i) * X ^ n
    refine congrArg _ (sum_congr rfl fun i hi => ?_)
    --> i : ℕ;  hi : i ∈ range (j + 1)
    --> ⊢ v (n + (j + 1 - 1 - i)) * X ^ (n + (j + 1 - 1 - i)) = v (n + (j + 1) - 1 - i) * X ^ (j - i) * X ^ n
    rw [mem_range] at hi
    --> hi : i < j + 1
    rw [show j + 1 - 1 - i = j - i by omega, show n + (j + 1) - 1 - i = n + (j - i) by omega]; /-> ⊢ v (n + (j - i)) * X ^ (n + (j - i)) = v (n + (j - i)) * X ^ (j - i) * X ^ n -/ ring
  have b := pow_pos X_pos n
  --> b : 0 < X ^ n
  have c := abs_le.1 (num_bound (K := n) fun k hk => h k (by omega))
  --> c : -(6 * X ^ n) ≤ num n v ∧ num n v ≤ 6 * X ^ n
  rw [e1, show n + (j + 1) - 1 - j = n by omega] at hw
  --> hw : |w * X ^ (n + (j + 1) - 1) - (num n v + lead (fun i => v (n + (j + 1) - 1 - i)) j * X ^ n)| ≤ e * X ^ n
  generalize lead _ j = l at *
  --> l : ℝ;  hw : |w * X ^ (n + (j + 1) - 1) - (num n v + l * X ^ n)| ≤ e * X ^ n
  --> e1 : num (n + (j + 1)) v = num n v + l * X ^ n  ⊢ |w * X ^ j - l| ≤ e + 6
  rw [show n + (j + 1) - 1 = n + j by omega, pow_add, abs_le] at hw
  --> hw : -(e * X ^ n) ≤ w * (X ^ n * X ^ j) - (num n v + l * X ^ n) ∧ w * (X ^ n * X ^ j) - (num n v + l * X ^ n) ≤ e * X ^ n
  exact abs_le.2 ⟨le_of_mul_le_mul_right (by linarith) b, le_of_mul_le_mul_right (by linarith) b⟩

lemma power_digit (hF : Facts) {p g k} (hp : p < 2) (hg : g ≤ deg) (hk : k < KK) : |power p g k| ≤ 3 * X :=
  ((hF.2.2.2.2.2.2.2.2.1 p hp).1 k hk).2.2 g (by omega)

lemma power_approx (hF : Facts) {p g} (hp : p < 2) (hg : g ≤ deg) : Approx (z p ^ g) (fun k => power p g (KK - 1 - k)) 7 (KK - 2) := by
  obtain ⟨h1, h2⟩ := hF.2.2.2.2.2.2.2.2.1 p hp
  --> h1 : ∀ k < KK, |zDigit p k| ≤ 3 * X ∧ (power p 0 k = if k = KK - 1 then 1 else 0) ∧ ∀ g < deg + 1, |power p g k| ≤ 3 * X
  --> h2 : ∀ g < deg, |∑ k ∈ range KK, mismatch p g (KK - 1 - k)| ≤ slack p
  intro j hj
  --> j : ℕ;  hj : j < KK - 2  ⊢ |z p ^ g * X ^ j - lead (fun k => power p g (KK - 1 - k)) j| ≤ 7
  have hX := X_pos
  --> hX : 0 < X
  have hz : Approx (z p) (fun i => zDigit p (KK - 1 - i)) (0 + 6) KK := fun j hj =>
    approx_digits (fun k hk => (h1 k hk).1) hj (by rw [z, div_mul_cancel₀ _ (by positivity), num]; /-> hj✝ : j✝ < KK - 2;  hj : j < KK  ⊢ |∑ k ∈ range KK, zDigit p k * X ^ k - ∑ k ∈ range KK, zDigit p k * X ^ k| ≤ 0 * X ^ (KK - 1 - j) -/ simp)
  have z1 : 1 ≤ |z p| + 1 := by linarith [abs_nonneg (z p)]
  have key (g) (hg : g ≤ deg) : |z p ^ g * X ^ (KK - 1) - num KK (power p g)| ≤ X * X / (|z p| + 1) ^ deg * (|z p| + 1) ^ g := by
    induction g with
    | zero =>
      --> hg : 0 ≤ deg
      --> ⊢ |z p ^ 0 * X ^ (KK - 1) - num KK (power p 0)| ≤ X * X / (|z p| + 1) ^ deg * (|z p| + 1) ^ 0
      rw [num, sum_congr rfl fun k hk => by rw [(h1 k (mem_range.1 hk)).2.1]]
      --> ⊢ |z p ^ 0 * X ^ (KK - 1) - ∑ k ∈ range KK, (if k = KK - 1 then 1 else 0) * X ^ k| ≤ …
      simp only [ite_mul, zero_mul, sum_ite_eq', mem_range, if_pos (show KK - 1 < KK by omega), pow_zero, sub_self, abs_zero]
      --> ⊢ 0 ≤ X * X / (|z p| + 1) ^ deg * 1
      positivity
    | succ g ih =>
      --> ih : g ≤ deg → |z p ^ g * X ^ (KK - 1) - num KK (power p g)| ≤ X * X / (|z p| + 1) ^ deg * (|z p| + 1) ^ g
      --> hg : g + 1 ≤ deg
      --> ⊢ |z p ^ (g + 1) * X ^ (KK - 1) - num KK (power p (g + 1))| ≤ X * X / (|z p| + 1) ^ deg * (|z p| + 1) ^ (g + 1)
      have a := mul_le_mul_of_nonneg_left (ih (by omega)) (abs_nonneg (z p))
      --> a : |z p| * |z p ^ g * X ^ (KK - 1) - num KK (power p g)| ≤ |z p| * (X * X / (|z p| + 1) ^ deg * (|z p| + 1) ^ g)
      have b := hz.conv (power p g)
      --> b : |z p * num KK (power p g) - num KK (conv KK (fun i => zDigit p (KK - 1 - i)) (power p g))| ≤ (0 + 6) * ∑ k ∈ range KK, |power p g k|
      have c := h2 g hg
      --> c : |∑ k ∈ range KK, mismatch p g (KK - 1 - k)| ≤ slack p
      have d := sum_le_sum fun k (hk : k ∈ range KK) => power_digit hF (g := g) hp (by omega) (mem_range.1 hk)
      --> d : ∑ i ∈ range KK, |power p g i| ≤ ∑ i ∈ range KK, 3 * X
      have e := mul_le_mul_of_nonneg_left (one_le_pow₀ (n := g) z1) (show 0 ≤ X * X / (|z p| + 1) ^ deg by positivity)
      --> e : X * X / (|z p| + 1) ^ deg * 1 ≤ X * X / (|z p| + 1) ^ deg * (|z p| + 1) ^ g
      have f : ∑ k ∈ range KK, mismatch p g k = num KK (conv KK (fun i => zDigit p (KK - 1 - i)) (power p g)) - num KK (power p (g + 1)) := by
        simp only [mismatch, sub_mul, sum_sub_distrib, num, conv]
      rw [sum_range_reflect, f, slack] at c
      --> c : |num KK (conv KK (fun i => zDigit p (KK - 1 - i)) (power p g)) - num KK (power p (g + 1))| ≤ X * X / (|z p| + 1) ^ deg - 18 * X * ↑KK
      rw [sum_const, card_range, nsmul_eq_mul] at d
      --> d : ∑ i ∈ range KK, |power p g i| ≤ ↑KK * (3 * X)
      rw [← abs_mul] at a
      --> a : |z p * (z p ^ g * X ^ (KK - 1) - num KK (power p g))| ≤ |z p| * (X * X / (|z p| + 1) ^ deg * (|z p| + 1) ^ g)
      rw [abs_le] at a b c ⊢
      --> a : -(|z p| * …) ≤ z p * (z p ^ g * X ^ (KK - 1) - num KK (power p g)) ∧ z p * (z p ^ g * X ^ (KK - 1) - num KK (power p g)) ≤ |z p| * (X * X / (|z p| + 1) ^ deg * (|z p| + 1) ^ g)
      --> b : -((0 + 6) * ∑ k ∈ range KK, |power p g k|) ≤ … ∧ z p * num KK (power p g) - num KK (conv KK (fun i => zDigit p (KK - 1 - i)) (power p g)) ≤ …
      --> c : -(X * X / (|z p| + 1) ^ deg - 18 * X * ↑KK) ≤ … ∧ num KK (conv KK (fun i => zDigit p (KK - 1 - i)) (power p g)) - num KK (power p (g + 1)) ≤ …
      --> ⊢ -(X * X / (|z p| + 1) ^ deg * (|z p| + 1) ^ (g + 1)) ≤ … ∧ z p ^ (g + 1) * X ^ (KK - 1) - num KK (power p (g + 1)) ≤ …
      rw [pow_succ, pow_succ]
      --> ⊢ -(X * X / (|z p| + 1) ^ deg * ((|z p| + 1) ^ g * (|z p| + 1))) ≤ z p ^ g * z p * X ^ (KK - 1) - num KK (power p (g + 1)) ∧ z p ^ g * z p * X ^ (KK - 1) - num KK (power p (g + 1)) ≤ X * X / (|z p| + 1) ^ deg * ((|z p| + 1) ^ g * (|z p| + 1))
      constructor <;> linarith
  refine (approx_digits (e := 1) (fun k hk => power_digit hF hp hg hk) (by omega) ((key g hg).trans ?_)).trans (by norm_num)
  --> ⊢ X * X / (|z p| + 1) ^ deg * (|z p| + 1) ^ g ≤ 1 * X ^ (KK - 1 - j)
  calc _ ≤ X * X / (|z p| + 1) ^ deg * (|z p| + 1) ^ deg := mul_le_mul_of_nonneg_left (pow_le_pow_right₀ z1 hg) (by positivity)
    _ = X ^ 2 := by rw [div_mul_cancel₀ _ (by positivity), sq]
    _ ≤ _ := by rw [one_mul]; /-> ⊢ X ^ 2 ≤ X ^ (KK - 1 - j) -/ exact pow_le_pow_right₀ (one_le_two.trans X_ge) (by omega)

def scaledG (p : ℕ) (carry : ℕ → St) (k i j : ℕ) : ℝ :=
  if i + j ≤ deg then stride i * power p j (KK - 1 - k) - X * carry k i j + carry (k + 1) i j else 0

lemma steps_pos : 0 < steps := by decide
lemma stride_pos (i) : 0 < stride i := pow_pos (Nat.cast_pos.2 steps_pos) i

lemma scaled_approx (hF : Facts) {p i j} {carry : ℕ → St} (hp : p < 2) (hij : i + j ≤ deg)
    (hc : ∀ k i j, ∃ q, carry k i j = if k ≠ 0 ∧ |q| ≤ 4 * stride i then q else 0) :
    Approx (stride i * z p ^ j) (fun k => scaledG p carry k i j) (11 * stride i) (KK - 2) := by
  have e (n) : lead (fun k => scaledG p carry k i j) n = lead (fun k => stride i * power p j (KK - 1 - k)) n + carry (n + 1) i j := by
    induction n with
    --> ⊢ lead (fun k => scaledG p carry k i j) 0 = lead … 0 + carry (0 + 1) i j
    | zero => obtain ⟨q, hq⟩ := hc 0 i j; /-> q : ℝ;  hq : carry 0 i j = if 0 ≠ 0 ∧ |q| ≤ 4 * stride i then q else 0 -/ simp [lead, scaledG, hij, hq]
    --> ih : lead (fun k => scaledG p carry k i j) n = lead (fun k => stride i * power p j (KK - 1 - k)) n + carry (n + 1) i j
    --> ⊢ lead (fun k => scaledG p carry k i j) (n + 1) = lead … (n + 1) + carry (n + 1 + 1) i j
    | succ n ih => rw [lead_succ, lead_succ, ih, scaledG, if_pos hij]; /-> ⊢ (lead … n + carry (n + 1) i j) * X + (stride i * power p j (KK - 1 - (n + 1)) - X * carry (n + 1) i j + carry (n + 1 + 1) i j) = lead (fun k => stride i * power p j (KK - 1 - k)) n * X + stride i * power p j (KK - 1 - (n + 1)) + carry (n + 1 + 1) i j -/ ring
  intro n hn
  --> n : ℕ;  hn : n < KK - 2
  --> ⊢ |stride i * z p ^ j * X ^ n - lead (fun k => scaledG p carry k i j) n| ≤ 11 * stride i
  have s := stride_pos i
  --> s : 0 < stride i
  have a := abs_le.1 ((power_approx hF (g := j) hp (by omega)).mul (stride i) n hn)
  --> a : -(|stride i| * 7) ≤ stride i * z p ^ j * X ^ n - lead (fun k => stride i * power p j (KK - 1 - k)) n ∧ stride i * z p ^ j * X ^ n - lead (fun k => stride i * power p j (KK - 1 - k)) n ≤ |stride i| * 7
  have b : |carry (n + 1) i j| ≤ 4 * stride i := by
    obtain ⟨q, hq⟩ := hc (n + 1) i j
    --> q : ℝ;  hq : carry (n + 1) i j = if n + 1 ≠ 0 ∧ |q| ≤ 4 * stride i then q else 0
    rw [hq]; split_ifs with h
    --> h : n + 1 ≠ 0 ∧ |q| ≤ 4 * stride i  ⊢ |q| ≤ 4 * stride i
    · exact h.2
    --> h : ¬(n + 1 ≠ 0 ∧ |q| ≤ 4 * stride i)  ⊢ |0| ≤ 4 * stride i
    · rw [abs_zero]; /-> ⊢ 0 ≤ 4 * stride i -/ positivity
  rw [abs_of_pos s] at a
  --> a : -(stride i * 7) ≤ … ∧ … ≤ stride i * 7
  rw [abs_le] at b
  --> b : -(4 * stride i) ≤ carry (n + 1) i j ∧ carry (n + 1) i j ≤ 4 * stride i
  rw [e]
  --> ⊢ |stride i * z p ^ j * X ^ n - (lead (fun k => stride i * power p j (KK - 1 - k)) n + carry (n + 1) i j)| ≤ 11 * stride i
  exact abs_le.2 ⟨by linarith, by linarith⟩

def nu (p t : ℕ) : ℝ := (t : ℝ) - p
def spill (p b : ℕ) : ℝ := 11 * stride deg * (|(b : ℝ) - centre| + 1) ^ deg * mass p
/-- `T` holds the digits of the matrix of block `b`. -/
def Entries (p b K : ℕ) (T : ℕ → St) : Prop := ∀ r < dim, ∀ c < dim,
  Approx (Tm (nu p (b * steps)) (nu p (b * steps) - level p) r c) (T r c) (spill p b) K

lemma entries_coef (hF : Facts) {p} {carry : ℕ → St} {coef : ℕ → ℕ → St} (hp : p < 2)
    (hc : ∀ k i j, ∃ q, carry k i j = if k ≠ 0 ∧ |q| ≤ 4 * stride i then q else 0)
    (hcoef : ∀ k i r c, coef k i r c = ∑ j ∈ range (deg + 1 - i), poly p i r c j * scaledG p carry k i j) (b : ℕ) :
    Entries p b (KK - 2) fun r c k => ∑ i ∈ range (deg + 1), coef k i r c * ((b : ℝ) - centre) ^ i := by
  intro r hr c hc'
  --> r : ℕ;  hr : r < dim;  c : ℕ;  hc' : c < dim
  --> ⊢ Approx (Tm (nu p (b * steps)) (nu p (b * steps) - level p) r c) ((fun r c k => …) r c) (spill p b) (KK - 2)
  have := Approx.sum (n := deg + 1) fun i hi => (Approx.sum (n := deg + 1 - i) fun j hj =>
    (scaled_approx hF (i := i) (j := j) hp (by omega) hc).mul (poly p i r c j)).mul (((b : ℝ) - centre) ^ i)
  --> this : Approx (∑ a ∈ range (deg + 1), (↑b - ↑centre) ^ a * ∑ a_1 ∈ range (deg + 1 - a), poly p a r c a_1 * (stride a * z p ^ a_1)) (fun k => ∑ a ∈ range (deg + 1), (↑b - ↑centre) ^ a * ∑ a_1 ∈ range (deg + 1 - a), poly p a r c a_1 * scaledG p carry k a a_1) (∑ a ∈ range (deg + 1), |(↑b - ↑centre) ^ a| * ∑ a_1 ∈ range (deg + 1 - a), |poly p a r c a_1| * (11 * stride a)) (KK - 2)
  have e1 : nu p (b * steps) - level p = steps * ((b : ℝ) - centre) + z p := by rw [nu, level]; push_cast; /-> ⊢ ↑b * ↑steps - ↑p - (↑centre * ↑steps - ↑p - z p) = ↑steps * (↑b - ↑centre) + z p -/ ring
  have e2 : nu p (b * steps) = steps * ((b : ℝ) - centre) + ((centre * steps : ℕ) - p) := by rw [nu]; push_cast; /-> ⊢ ↑b * ↑steps - ↑p = ↑steps * (↑b - ↑centre) + (↑centre * ↑steps - ↑p) -/ ring
  rw [e1, e2, Tm_poly, spill]
  --> ⊢ Approx (∑ i ∈ range (deg + 1), ∑ j ∈ range (deg + 1 - i), poly p i r c j * (↑steps * (↑b - ↑centre)) ^ i * z p ^ j) … (11 * stride deg * (|↑b - ↑centre| + 1) ^ deg * mass p) (KK - 2)
  generalize (b : ℝ) - centre = u at *
  --> u : ℝ
  --> this : Approx (∑ a ∈ range (deg + 1), u ^ a * …) (fun k => ∑ a ∈ range (deg + 1), u ^ a * …) (∑ a ∈ range (deg + 1), |u ^ a| * …) (KK - 2)
  --> e1 : nu p (b * steps) - level p = ↑steps * u + z p
  --> e2 : nu p (b * steps) = ↑steps * u + (↑(centre * steps) - ↑p)
  --> ⊢ Approx (∑ i ∈ range (deg + 1), ∑ j ∈ range (deg + 1 - i), poly p i r c j * (↑steps * u) ^ i * z p ^ j) ((fun r c k => ∑ i ∈ range (deg + 1), coef k i r c * u ^ i) r c) (11 * stride deg * (|u| + 1) ^ deg * mass p) (KK - 2)
  have e3 : ∑ i ∈ range (deg + 1), ∑ j ∈ range (deg + 1 - i), poly p i r c j * (steps * u) ^ i * z p ^ j =
      ∑ i ∈ range (deg + 1), u ^ i * ∑ j ∈ range (deg + 1 - i), poly p i r c j * (stride i * z p ^ j) := by
    simp only [mul_sum]
    --> ⊢ … = ∑ x ∈ range (deg + 1), ∑ i ∈ range (deg + 1 - x), u ^ x * (poly p x r c i * (stride x * z p ^ i))
    exact sum_congr rfl fun _ _ => sum_congr rfl fun _ _ => by rw [stride]; /-> x✝² : x✝³ ∈ range (deg + 1);  x✝ : x✝¹ ∈ range (deg + 1 - x✝³)  ⊢ poly p x✝³ r c x✝¹ * (↑steps * u) ^ x✝³ * z p ^ x✝¹ = u ^ x✝³ * (poly p x✝³ r c x✝¹ * (↑steps ^ x✝³ * z p ^ x✝¹)) -/ ring
  simp only [e3, mul_comm (coef _ _ _ _)]
  --> ⊢ Approx (∑ i ∈ range (deg + 1), u ^ i * ∑ j ∈ range (deg + 1 - i), poly p i r c j * (stride i * z p ^ j)) (fun k => ∑ x ∈ range (deg + 1), u ^ x * coef k x r c) … (KK - 2)
  simp only [hcoef]
  --> ⊢ Approx … (fun k => ∑ x ∈ range (deg + 1), u ^ x * ∑ j ∈ range (deg + 1 - x), poly p x r c j * scaledG p carry k x j) … (KK - 2)
  refine this.mono ?_ le_rfl
  --> ⊢ ∑ a ∈ range (deg + 1), |u ^ a| * ∑ a_1 ∈ range (deg + 1 - a), |poly p a r c a_1| * (11 * stride a) ≤ 11 * stride deg * (|u| + 1) ^ deg * mass p
  have m : ∑ i ∈ range (deg + 1), ∑ j ∈ range (deg + 1 - i), |poly p i r c j| ≤ mass p := by
    rw [mass, ← sum_product']
    --> ⊢ … ≤ ∑ x ∈ range dim ×ˢ range dim, ∑ i ∈ range (deg + 1), ∑ j ∈ range (deg + 1 - i), |poly p i x.1 x.2 j|
    exact single_le_sum (f := fun a : ℕ × ℕ => ∑ i ∈ range (deg + 1), ∑ j ∈ range (deg + 1 - i), |poly p i a.1 a.2 j|)
      (fun _ _ => sum_nonneg fun _ _ => sum_nonneg fun _ _ => abs_nonneg _) (a := (r, c)) (by simp [hr, hc'])
  have s := stride_pos deg
  --> s : 0 < stride deg
  refine le_trans ?_ (mul_le_mul_of_nonneg_left m (by positivity))
  --> ⊢ … ≤ 11 * stride deg * (|u| + 1) ^ deg * ∑ i ∈ range (deg + 1), ∑ j ∈ range (deg + 1 - i), |poly p i r c j|
  simp only [mul_sum]
  --> ⊢ ∑ x ∈ range (deg + 1), ∑ i ∈ range (deg + 1 - x), |u ^ x| * (|poly p x r c i| * (11 * stride x)) ≤ ∑ x ∈ range (deg + 1), ∑ i ∈ range (deg + 1 - x), 11 * stride deg * (|u| + 1) ^ deg * |poly p x r c i|
  refine sum_le_sum fun i hi => sum_le_sum fun j _ => ?_
  --> i : ℕ;  hi : i ∈ range (deg + 1);  j : ℕ;  x✝ : j ∈ range (deg + 1 - i)
  --> ⊢ |u ^ i| * (|poly p i r c j| * (11 * stride i)) ≤ 11 * stride deg * (|u| + 1) ^ deg * |poly p i r c j|
  rw [mem_range_succ_iff] at hi
  --> hi : i ≤ deg
  have a : |u ^ i| ≤ (|u| + 1) ^ deg := by
    rw [abs_pow]
    --> ⊢ |u| ^ i ≤ (|u| + 1) ^ deg
    exact (pow_le_pow_left₀ (abs_nonneg u) (by linarith) i).trans (pow_le_pow_right₀ (by linarith [abs_nonneg u]) hi)
  have b : stride i ≤ stride deg := pow_le_pow_right₀ (Nat.one_le_cast.2 steps_pos) hi
  linear_combination 11 * |poly p i r c j| * mul_le_mul a b (stride_pos i).le (by positivity)

/-! The even and odd terms by Horner's rule. -/

def hornerG (y : ℝ) (c : ℕ → ℝ) : ℕ → ℝ → ℝ
  | 0, a => a
  | n + 1, a => hornerG y c n (horner1 a y (c n))

lemma hornerG_eq (y c n a) : hornerG y c n a = ∑ i ∈ range n, c i * y ^ i + a * y ^ n := by
  induction n generalizing a with
  --> ⊢ hornerG y c 0 a = ∑ i ∈ range 0, c i * y ^ i + a * y ^ 0
  | zero => simp [hornerG]
  --> ih : ∀ (a : ℝ), hornerG y c n a = ∑ i ∈ range n, c i * y ^ i + a * y ^ n
  --> ⊢ hornerG y c (n + 1) a = ∑ i ∈ range (n + 1), c i * y ^ i + a * y ^ (n + 1)
  | succ n ih => rw [hornerG, ih, sum_range_succ, horner1]; /-> ⊢ ∑ i ∈ range n, c i * y ^ i + (a * y + c n) * y ^ n = ∑ x ∈ range n, c x * y ^ x + c n * y ^ n + a * y ^ (n + 1) -/ ring

lemma even_odd (f : ℕ → ℝ) (n) : ∑ i ∈ range n, f i = ∑ j ∈ range ((n + 1) / 2), f (2 * j) + ∑ j ∈ range (n / 2), f (2 * j + 1) := by
  induction n generalizing f with
  | zero => simp
  | succ n ih =>
    rw [sum_range_succ', ih, show (n + 1 + 1) / 2 = n / 2 + 1 by omega, sum_range_succ']
    ring_nf

lemma horner_both (y : ℝ) (c ev : ℕ → ℝ) {n} (hn : deg = 2 * n + 1)
    (h : ∀ e, ev e = hornerG (y * y) (fun i => c (2 * i + e)) n (c (2 * n + e))) :
    ev 0 + y * ev 1 = ∑ i ∈ range (deg + 1), c i * y ^ i := by
  rw [even_odd, show (deg + 1 + 1) / 2 = n + 1 by omega, show (deg + 1) / 2 = n + 1 by omega]
  --> ⊢ ev 0 + y * ev 1 = ∑ j ∈ range (n + 1), c (2 * j) * y ^ (2 * j) + ∑ j ∈ range (n + 1), c (2 * j + 1) * y ^ (2 * j + 1)
  have this (e) : ev e = ∑ i ∈ range (n + 1), c (2 * i + e) * (y * y) ^ i := by rw [h, hornerG_eq, sum_range_succ]
  rw [this, this, mul_sum]
  --> ⊢ ∑ i ∈ range (n + 1), c (2 * i + 0) * (y * y) ^ i + ∑ i ∈ range (n + 1), y * (c (2 * i + 1) * (y * y) ^ i) = …
  refine congrArg₂ _ (sum_congr rfl fun _ _ => ?_) (sum_congr rfl fun _ _ => ?_)
  --> x✝ : x✝¹ ∈ range (n + 1)  ⊢ c (2 * x✝¹ + 0) * (y * y) ^ x✝¹ = c (2 * x✝¹) * y ^ (2 * x✝¹)
  · rw [add_zero]; /-> ⊢ c (2 * x✝¹) * (y * y) ^ x✝¹ = c (2 * x✝¹) * y ^ (2 * x✝¹) -/ ring
  --> x✝ : x✝¹ ∈ range (n + 1)
  --> ⊢ y * (c (2 * x✝¹ + 1) * (y * y) ^ x✝¹) = c (2 * x✝¹ + 1) * y ^ (2 * x✝¹ + 1)
  · ring

/-! Toom-Cook multiplication. -/

def partsG (s K : ℕ) (T : ℕ → ℝ) (u : ℕ) : ℝ :=
  ∑ j ∈ range ((min s (K - u / (2 * s) * s) + 1 - u % (2 * s) % 2) / 2),
    node (u % (2 * s) - u % (2 * s) % 2) (2 * j + u % (2 * s) % 2) * T (u / (2 * s) * s + (2 * j + u % (2 * s) % 2))
def atNodeG (s K : ℕ) (T : ℕ → ℝ) (a q : ℕ) : ℝ :=
  if q % 2 = 0 then partsG s K T (a * (2 * s) + q) + partsG s K T (a * (2 * s) + (q + 1))
  else partsG s K T (a * (2 * s) + (q - 1)) - partsG s K T (a * (2 * s) + q)
def hatG (s K : ℕ) (v : St) (q c a : ℕ) : ℝ :=
  have s := s
  ∑ j ∈ range (min (2 * s - 1) (K - a * s)), quad s q j * v c (a * s + j)
def mixedG (n : ℕ) (at' : ℕ → ℕ → St) (hat : ℕ → St) (r q a : ℕ) : ℝ :=
  ∑ j ∈ range ((n - a) * dim), at' r (j % dim) (j / dim) q * hat q (j % dim) (a + j / dim)
def imageG (s : ℕ) (mixed : ℕ → St) (r k : ℕ) : ℝ :=
  have s := s
  (∑ q ∈ range (2 * s), node q (k % s) * mixed r q (k / s)) / den s

lemma divmod {a n q : ℕ} (h : q < n) : (a * n + q) / n = a ∧ (a * n + q) % n = q :=
  (Nat.div_mod_unique (by omega)).2 ⟨by ring, h⟩

lemma sum_blocks (f : ℕ → ℝ) (n s) : ∑ i ∈ range (n * s), f i = ∑ a ∈ range n, ∑ i ∈ range s, f (a * s + i) := by
  induction n with
  | zero => simp
  | succ n ih => rw [Nat.succ_mul, sum_range_add, ih, sum_range_succ]

lemma atNode_eq {s q} (hq : q < 2 * s) (K T a) : atNodeG s K T a q = ∑ i ∈ range (min s (K - a * s)), node q i * T (a * s + i) := by
  rw [even_odd, atNodeG]
  --> ⊢ (if q % 2 = 0 then partsG s K T (a * (2 * s) + q) + partsG s K T (a * (2 * s) + (q + 1)) else partsG s K T (a * (2 * s) + (q - 1)) - partsG s K T (a * (2 * s) + q)) = ∑ j ∈ range ((min s (K - a * s) + 1) / 2), node q (2 * j) * T (a * s + 2 * j) + ∑ j ∈ range (min s (K - a * s) / 2), node q (2 * j + 1) * T (a * s + (2 * j + 1))
  split_ifs with h
  --> h : q % 2 = 0
  --> ⊢ partsG s K T (a * (2 * s) + q) + partsG s K T (a * (2 * s) + (q + 1)) = ∑ j ∈ range ((min s (K - a * s) + 1) / 2), node q (2 * j) * T (a * s + 2 * j) + ∑ j ∈ range (min s (K - a * s) / 2), node q (2 * j + 1) * T (a * s + (2 * j + 1))
  · have h' : (q + 1) % 2 = 1 := by omega
    simp only [partsG, divmod hq, divmod (show q + 1 < 2 * s by omega), h, h', Nat.sub_zero, add_zero, Nat.add_sub_cancel]
  --> h : ¬q % 2 = 0
  --> ⊢ partsG s K T (a * (2 * s) + (q - 1)) - partsG s K T (a * (2 * s) + q) = ∑ j ∈ range ((min s (K - a * s) + 1) / 2), node q (2 * j) * T (a * s + 2 * j) + ∑ j ∈ range (min s (K - a * s) / 2), node q (2 * j + 1) * T (a * s + (2 * j + 1))
  · have h1 : q % 2 = 1 := by omega
    have h2 : (q - 1) % 2 = 0 := by omega
    have h3 : (q - 1) / 2 = q / 2 := by omega
    simp only [partsG, divmod hq, divmod (show q - 1 < 2 * s by omega), h1, h2, h3, Nat.sub_zero, add_zero, Nat.add_sub_cancel,
      node, if_true, one_ne_zero, if_false, (even_two_mul _).neg_pow, (odd_two_mul_add_one _).neg_pow, neg_mul, sum_neg_distrib, sub_eq_add_neg]

theorem toom (hF : Facts) {s n K k} (hs : s ≤ most) (hK : K ≤ n * s) (hk : k < K) (T : ℕ → St) (v : St) (r) :
    imageG s (mixedG n (fun r c => atNodeG s K (T r c)) (hatG s K v)) r k = ∑ c ∈ range dim, conv K (T r c) (v c) k := by
  have s0 : 0 < s := Nat.pos_of_ne_zero (by rintro rfl; /-> hs : 0 ≤ most;  hK : K ≤ n * 0  ⊢ False -/ omega)
  have k1 := Nat.mod_lt k s0
  --> k1 : k % s < s
  have k2 := Nat.div_add_mod' k s
  --> k2 : k / s * s + k % s = k
  have moment (c a e) (he : e < 2 * s - 1) :
      ∑ q ∈ range (2 * s), node q e * hatG s K v q c a = den s * if a * s + e < K then v c (a * s + e) else 0 := by
    simp only [hatG, mul_sum, ← mul_assoc]
    --> ⊢ ∑ q ∈ range (2 * s), ∑ x ∈ range (min (2 * s - 1) (K - a * s)), node q e * quad s q x * v c (a * s + x) = …
    rw [sum_comm, sum_congr rfl fun j hj => by
      --> j : ℕ;  hj : j ∈ range (min (2 * s - 1) (K - a * s))
      --> ⊢ ∑ x ∈ range (2 * s), node x e * quad s x j * v c (a * s + j) = ?m.130 j
      rw [← sum_mul, hF.2.2.2.2.1 s (by omega) e (by omega) j (by rw [mem_range] at hj; /-> hj : j < min (2 * s - 1) (K - a * s)  ⊢ j < 2 * s -/ omega)]]
    --> ⊢ ∑ j ∈ range (min (2 * s - 1) (K - a * s)), (if e = j then den s else 0) * v c (a * s + j) = …
    simp only [ite_mul, zero_mul, sum_ite_eq, mem_range, mul_ite, mul_zero]
    --> ⊢ (if e < min (2 * s - 1) (K - a * s) then den s * v c (a * s + e) else 0) = if a * s + e < K then den s * v c (a * s + e) else 0
    exact if_congr (by omega) rfl rfl
  rw [imageG, div_eq_iff (show den s ≠ 0 from Nat.cast_ne_zero.2 (Nat.factorial_ne_zero _))]
  --> ⊢ ∑ q ∈ range (2 * s), node q (k % s) * mixedG n (fun r c => atNodeG s K (T r c)) (hatG s K v) r q (k / s) = (∑ c ∈ range dim, conv K (T r c) (v c) k) * den s
  simp only [mixedG, mul_sum]
  --> ⊢ ∑ x ∈ range (2 * s), ∑ i ∈ range ((n - k / s) * dim), node x (k % s) * (atNodeG s K (T r (i % dim)) (i / dim) x * hatG s K v x (i % dim) (k / s + i / dim)) = …
  rw [sum_comm, sum_blocks, sum_comm, sum_mul]
  --> ⊢ ∑ y ∈ range dim, ∑ x ∈ range (n - k / s), ∑ x_1 ∈ range (2 * s), node x_1 (k % s) * (atNodeG s K (T r ((x * dim + y) % dim)) ((x * dim + y) / dim) x_1 * hatG s K v x_1 ((x * dim + y) % dim) (k / s + (x * dim + y) / dim)) = ∑ i ∈ range dim, conv K (T r i) (v i) k * den s
  refine sum_congr rfl fun c hc => ?_
  --> c : ℕ;  hc : c ∈ range dim
  --> ⊢ ∑ x ∈ range (n - k / s), ∑ x_1 ∈ range (2 * s), node x_1 (k % s) * (atNodeG s K (T r ((x * dim + c) % dim)) ((x * dim + c) / dim) x_1 * hatG s K v x_1 ((x * dim + c) % dim) (k / s + (x * dim + c) / dim)) = conv K (T r c) (v c) k * den s
  have e1 : conv K (T r c) (v c) k = ∑ i ∈ range ((n - k / s) * s), T r c i * if k + i < K then v c (k + i) else 0 := by
    refine sum_subset_zero_on_sdiff (range_mono (by rw [Nat.sub_mul]; omega)) (fun i hi => ?_) fun i hi => ?_
    --> i : ℕ;  hi : i ∈ range ((n - k / s) * s) \ range (K - k)
    --> ⊢ (T r c i * if k + i < K then v c (k + i) else 0) = 0
    · rw [mem_sdiff, mem_range, mem_range] at hi
      --> hi : i < (n - k / s) * s ∧ ¬i < K - k
      rw [if_neg (by omega), mul_zero]
    --> i : ℕ;  hi : i ∈ range (K - k)
    --> ⊢ T r c i * v c (k + i) = T r c i * if k + i < K then v c (k + i) else 0
    · rw [if_pos (by rw [mem_range] at hi; /-> hi : i < K - k  ⊢ k + i < K -/ omega)]
  rw [e1, sum_blocks, sum_mul]
  --> ⊢ … = ∑ i ∈ range (n - k / s), (∑ i_1 ∈ range s, T r c (i * s + i_1) * if k + (i * s + i_1) < K then v c (k + (i * s + i_1)) else 0) * den s
  refine sum_congr rfl fun a _ => ?_
  --> a : ℕ;  x✝ : a ∈ range (n - k / s)
  --> ⊢ ∑ x ∈ range (2 * s), node x (k % s) * (atNodeG s K (T r ((a * dim + c) % dim)) ((a * dim + c) / dim) x * hatG s K v x ((a * dim + c) % dim) (k / s + (a * dim + c) / dim)) = (∑ i ∈ range s, T r c (a * s + i) * if k + (a * s + i) < K then v c (k + (a * s + i)) else 0) * den s
  simp only [divmod (mem_range.1 hc)]
  --> ⊢ ∑ x ∈ range (2 * s), node x (k % s) * (atNodeG s K (T r c) a x * hatG s K v x c (k / s + a)) = …
  rw [sum_congr rfl fun q hq => by rw [atNode_eq (mem_range.1 hq), sum_mul, mul_sum], sum_comm]
  --> ⊢ ∑ y ∈ range (min s (K - a * s)), ∑ x ∈ range (2 * s), node x (k % s) * (node x y * T r c (a * s + y) * hatG s K v x c (k / s + a)) = …
  refine sum_subset_zero_on_sdiff (range_mono (min_le_left _ _)) (g := fun i => (T r c (a * s + i) *
    if k + (a * s + i) < K then v c (k + (a * s + i)) else 0) * den s) (fun i hi => ?_) (fun i hi => ?_) |>.trans (sum_mul _ _ _).symm
  --> i : ℕ;  hi : i ∈ range s \ range (min s (K - a * s))
  --> ⊢ (T r c (a * s + i) * if k + (a * s + i) < K then v c (k + (a * s + i)) else 0) * den s = 0
  · rw [mem_sdiff, mem_range, mem_range] at hi
    --> hi : i < s ∧ ¬i < min s (K - a * s)
    rw [if_neg (by omega), mul_zero, zero_mul]
  --> i : ℕ;  hi : i ∈ range (min s (K - a * s))
  --> ⊢ ∑ x ∈ range (2 * s), node x (k % s) * (node x i * T r c (a * s + i) * hatG s K v x c (k / s + a)) = (T r c (a * s + i) * …) * den s
  · rw [mem_range] at hi
    --> hi : i < min s (K - a * s)
    have := moment c (k / s + a) (k % s + i) (by omega)
    --> this : ∑ q ∈ range (2 * s), node q (k % s + i) * hatG s K v q c (k / s + a) = den s * if (k / s + a) * s + (k % s + i) < K then v c ((k / s + a) * s + (k % s + i)) else 0
    rw [show (k / s + a) * s + (k % s + i) = k + (a * s + i) by rw [add_mul]; omega] at this
    --> this : … = den s * if k + (a * s + i) < K then v c (k + (a * s + i)) else 0
    rw [mul_assoc, mul_comm _ (den s), ← this, mul_sum]
    --> ⊢ … = ∑ i_1 ∈ range (2 * s), T r c (a * s + i) * (node i_1 (k % s + i) * hatG s K v i_1 c (k / s + a))
    exact sum_congr rfl fun q _ => by rw [show node q (k % s + i) = node q (k % s) * node q i from pow_add _ _ _]; /-> q : ℕ;  x✝ : q ∈ range (2 * s)  ⊢ node q (k % s) * (node q i * T r c (a * s + i) * hatG s K v q c (k / s + a)) = T r c (a * s + i) * (node q (k % s) * node q i * hatG s K v q c (k / s + a)) -/ ring

/-! What the check of one block proves. -/

lemma x_ne (hF : Facts) {p} (hp : p < 2) (t : ℕ) : nu p t - level p ≠ 0 := by
  obtain ⟨-, -, h1, h2, h3⟩ := hF.2.2.2.2.2.2.2.1 p hp
  --> h1 : level p ≠ -1;  h2 : level p ≠ 0;  h3 : level p < 1
  intro h
  --> h : nu p t - level p = 0  ⊢ False
  have e : level p = ((t - p : ℤ) : ℝ) := by rw [← sub_eq_zero.1 h, nu]; /-> ⊢ ↑t - ↑p = ↑(↑t - ↑p) -/ simp
  rw [e] at h1 h2 h3
  --> h1 : ↑(↑t - ↑p) ≠ -1;  h2 : ↑(↑t - ↑p) ≠ 0;  h3 : ↑(↑t - ↑p) < 1
  have a : (t - p : ℤ) ≠ -1 := fun c => h1 (by rw [c]; /-> c : ↑t - ↑p = -1  ⊢ ↑(-1) = -1 -/ simp)
  have b : (t - p : ℤ) ≠ 0 := fun c => h2 (by rw [c]; /-> c : ↑t - ↑p = 0  ⊢ ↑0 = 0 -/ simp)
  have c : (t - p : ℤ) < 1 := Int.cast_lt.1 (by rwa [Int.cast_one (R := ℝ)])
  omega

lemma small_nonneg : 0 ≤ small := by
  rw [small]; /-> ⊢ 0 ≤ 0.5 ^ 1111248 * X ^ 328 -/ exact mul_nonneg (pow_nonneg (by norm_num) _) (pow_nonneg X_pos.le _)

def next (p t : ℕ) (s : ℕ → ℝ) : ℕ → ℝ := step (t % 2) (nu p t) (nu p t - level p) s

/-- From the state `s` at step `t`, small jumps are enough to reach the state zero. -/
def Tail (p t : ℕ) (s : ℕ → ℝ) : Prop := ∃ S : St, S t = s ∧ Supp (blocks * steps) S ∧ (t = 0 → S (t + 1) = next p t s) ∧
  ∀ u, t ≤ u → Close (u + 1 - p) (next p u (S u)) (S (u + 1))

lemma close_refl (n s) : Close n s s := by
  have h (r) (hr : r < dim) : |s r| ≤ ∑ r ∈ range dim, |s r| :=
    single_le_sum (f := fun r => |s r|) (fun _ _ => abs_nonneg _) (mem_range.2 hr)
  exact ⟨0, _, le_rfl, sum_nonneg fun _ _ => abs_nonneg _, fun r hr => ⟨by simp, h r hr⟩, by simp [small_nonneg], h⟩

lemma Tail.back {p t s s'} (h : Tail p (t + 1) s') (ht : t < blocks * steps) (c : Close (t + 1 - p) (next p t s) s')
    (h0 : t = 0 → s' = next p t s) : Tail p t s := by
  obtain ⟨S, rfl, h1, -, h2⟩ := h
  --> S : St;  c : Close (t + 1 - p) (next p t s) (S (t + 1));  h0 : t = 0 → S (t + 1) = next p t s
  --> h1 : Supp (blocks * steps) S
  --> h2 : ∀ (u : ℕ), t + 1 ≤ u → Close (u + 1 - p) (next p u (S u)) (S (u + 1))
  refine ⟨fun u => if u = t then s else S u, if_pos rfl, fun u k hu => ?_, by simpa using h0, fun u hu => ?_⟩
  --> u k : ℕ;  hu : blocks * steps ≤ u  ⊢ (fun u => if u = t then s else S u) u k = 0
  · simp only [if_neg (show u ≠ t by omega), h1 u k hu]
  --> u : ℕ;  hu : t ≤ u
  --> ⊢ Close (u + 1 - p) (next p u ((fun u => if u = t then s else S u) u)) ((fun u => if u = t then s else S u) (u + 1))
  · simp only [if_neg (show u + 1 ≠ t by omega)]
    --> ⊢ Close (u + 1 - p) (next p u (if u = t then s else S u)) (S (u + 1))
    split_ifs with e
    --> e : u = t  ⊢ Close (u + 1 - p) (next p u s) (S (u + 1))
    · rwa [e]
    --> e : ¬u = t  ⊢ Close (u + 1 - p) (next p u (S u)) (S (u + 1))
    · exact h2 u (by omega)

lemma Tail.flow {p t s} (ht : t % 2 = 0) (n) : ∀ s', Tail p (t + (n + 1)) s' → t + n < blocks * steps →
    Close (t + (n + 1) - p) (flow (nu p t) (nu p t - level p) s (n + 1)) s' →
    (n = 0 → s' = flow (nu p t) (nu p t - level p) s (n + 1)) → Tail p t s := by
  have e (n) : Dicke.flow (nu p t) (nu p t - level p) s (n + 1) = next p (t + n) (Dicke.flow (nu p t) (nu p t - level p) s n) := by
    rw [Dicke.flow, next, show (t + n) % 2 = n % 2 by omega, show nu p (t + n) = nu p t + n by simp only [nu]; push_cast; ring, sub_add_eq_add_sub]
  induction n with
  --> ⊢ ∀ (s' : ℕ → ℝ), Tail p (t + (0 + 1)) s' → t + 0 < blocks * steps → Close (t + (0 + 1) - p) (Dicke.flow (nu p t) (nu p t - level p) s (0 + 1)) s' → (0 = 0 → s' = Dicke.flow (nu p t) (nu p t - level p) s (0 + 1)) → Tail p t s
  | zero => exact fun s' h hn c h0 => h.back hn (by rwa [e] at c) fun _ => (h0 rfl).trans (e 0)
  | succ n ih => 
    --> ih : ∀ (s' : ℕ → ℝ), Tail p (t + (n + 1)) s' → t + n < blocks * steps → Close (t + (n + 1) - p) (Dicke.flow (nu p t) (nu p t - level p) s (n + 1)) s' → (n = 0 → s' = Dicke.flow (nu p t) (nu p t - level p) s (n + 1)) → Tail p t s
    --> ⊢ ∀ (s' : ℕ → ℝ), Tail p (t + (n + 1 + 1)) s' → t + (n + 1) < blocks * steps → Close (t + (n + 1 + 1) - p) (Dicke.flow (nu p t) (nu p t - level p) s (n + 1 + 1)) s' → (n + 1 = 0 → s' = Dicke.flow (nu p t) (nu p t - level p) s (n + 1 + 1)) → Tail p t s
    exact fun s' h hn c _ => ih _ (Tail.back (t := t + (n + 1)) h hn (by rwa [e] at c) (by omega)) (by omega) (close_refl _ _) fun _ => rfl

def valueOf (p b : ℕ) (v : St) (r : ℕ) : ℝ := num (size p b) (v r) * X ^ low p b / scale p b
def Ok (p b : ℕ) (v : St) : Prop := Tail p (b * steps) (valueOf p b v)

lemma scale_zero (p) : scale p 0 = 1 := by rw [scale, if_pos rfl]
lemma scale_succ (p b) : scale p (b + 1) = scale p b * Qn (nu p (b * steps) - level p) pairs := by
  rw [scale, if_neg (by omega), Nat.add_sub_cancel, poles, Qn]
  --> ⊢ scale p b * ∏ j ∈ range (pole * pairs), (↑(b * steps + 2 * j) - ↑p - level p) = scale p b * ∏ j ∈ range (pole * pairs), (nu p (b * steps) - level p + 2 * ↑j)
  exact congrArg _ (prod_congr rfl fun j _ => by rw [nu]; push_cast; /-> j : ℕ;  x✝ : j ∈ range (pole * pairs)  ⊢ ↑b * ↑steps + 2 * ↑j - ↑p - level p = ↑b * ↑steps - ↑p - level p + 2 * ↑j -/ ring)

def differG (p b : ℕ) (img v' : St) (r k : ℕ) : ℝ :=
  ((if low p b ≤ k ∧ k < low p b + size p b then img r (k - low p b) else 0) -
    (if low p (b + 1) ≤ k ∧ k < low p (b + 1) + size p (b + 1) then v' r (k - low p (b + 1)) else 0)) * X ^ k
def topG (p b : ℕ) : ℕ := max (low p b + size p b) (low p (b + 1) + size p (b + 1))
def priceG (p b : ℕ) (img v v' : St) : ℝ :=
  cost p (b + 1) (∑ r ∈ range dim, |∑ k ∈ range (topG p b), differG p b img v' r (topG p b - 1 - k)|)
    (∑ r ∈ range dim, ∑ k ∈ range (size p b), |v r k|)
    (∑ r ∈ range dim, |∑ k ∈ range (size p (b + 1)), v' r k * X ^ k|)

lemma placed {a K n : ℕ} (h : a + K ≤ n) (v : ℕ → ℝ) :
    ∑ k ∈ range n, (if a ≤ k ∧ k < a + K then v (k - a) else 0) * X ^ k = num K v * X ^ a := by
  rw [← sum_subset (s₁ := Ico a (a + K)) (fun k hk => by rw [mem_Ico] at hk; rw [mem_range]; /-> k : ℕ;  hk : a ≤ k ∧ k < a + K  ⊢ k < n -/ omega)
    fun k _ hk => by rw [if_neg (by rwa [mem_Ico] at hk), zero_mul], sum_Ico_eq_sum_range, Nat.add_sub_cancel_left, num, sum_mul]
  --> ⊢ ∑ k ∈ range K, (if a ≤ a + k ∧ a + k < a + K then v (a + k - a) else 0) * X ^ (a + k) = ∑ i ∈ range K, v i * X ^ i * X ^ a
  exact sum_congr rfl fun k hk => by rw [if_pos (by rw [mem_range] at hk; omega), Nat.add_sub_cancel_left]; /-> k : ℕ;  hk : k ∈ range K  ⊢ v k * X ^ (a + k) = v k * X ^ k * X ^ a -/ ring

theorem block_ok (hF : Facts) {p b} (hp : p < 2) (hb : b < blocks) {T : ℕ → St} {img v v' : St} (hT : Entries p b (size p b) T)
    (hi : img = imageG (span p b) (mixedG (count p b) (fun r c => atNodeG (span p b) (size p b) (T r c)) (hatG (span p b) (size p b) v)))
    (h : priceG p b img v v' ≤ small) (ok : Ok p (b + 1) v') : Ok p b v := by
  obtain ⟨-, h1, h2, -⟩ := (hF.2.2.2.2.2.1 p hp).2 b hb
  --> h1 : size p b ≤ count p b * span p b;  h2 : span p b ≤ most
  have hx (t : ℕ) : nu p (b * steps) - level p + t ≠ 0 := fun h => x_ne hF hp (b * steps + t) (by
    --> t : ℕ;  h : nu p (b * steps) - level p + ↑t = 0  ⊢ nu p (b * steps + t) - level p = 0
    rw [← h]; simp only [nu]; push_cast; /-> ⊢ ↑b * ↑steps + ↑t - ↑p - level p = ↑b * ↑steps - ↑p - level p + ↑t -/ ring)
  have hq : Qn (nu p (b * steps) - level p) pairs ≠ 0 := prod_ne_zero_iff.2 fun j _ => by simpa using hx (2 * j)
  have hs := steps_pos
  --> hs : 0 < steps
  have e0 : steps - 1 + 1 = steps := by omega
  refine Tail.flow (by rw [steps_eq, mul_left_comm]; omega) (steps - 1) (valueOf p (b + 1) v') (by rwa [e0, ← Nat.succ_mul])
    (by have := Nat.mul_le_mul_right steps (Nat.succ_le_of_lt hb); rw [Nat.succ_mul] at this; omega) ?_ (by have := steps_eq; /-> this : steps = 2 * pairs  ⊢ steps - 1 = 0 → valueOf p (b + 1) v' = flow (nu p (b * steps)) (nu p (b * steps) - level p) (valueOf p b v) (steps - 1 + 1) -/ omega)
  --> ⊢ Close (b * steps + (steps - 1 + 1) - p) (flow (nu p (b * steps)) (nu p (b * steps) - level p) (valueOf p b v) (steps - 1 + 1)) (valueOf p (b + 1) v')
  rw [e0, ← Nat.add_one_mul]
  --> ⊢ Close ((b + 1) * steps - p) (flow (nu p (b * steps)) (nu p (b * steps) - level p) (valueOf p b v) steps) (valueOf p (b + 1) v')
  have hX := X_pos
  -- the exact image of the state, and its distance from the computed one
  --> hX : 0 < X
  let y (r) := (∑ c ∈ range dim, Tm (nu p (b * steps)) (nu p (b * steps) - level p) r c * num (size p b) (v c)) * X ^ low p b
  have y1 (r) (hr : r < dim) : flow (nu p (b * steps)) (nu p (b * steps) - level p) (valueOf p b v) steps r = y r / scale p (b + 1) := by
    rw [scale_succ, ← div_div, eq_div_iff hq, mul_comm, ← Tm_flow hF _ hx _ hr]
    --> ⊢ ∑ c ∈ range dim, Tm (nu p (b * steps)) (nu p (b * steps) - level p) r c * valueOf p b v c = y r / scale p b
    simp only [y, sum_mul, sum_div]
    --> ⊢ … = ∑ i ∈ range dim, Tm (nu p (b * steps)) (nu p (b * steps) - level p) r i * num (size p b) (v i) * X ^ low p b / scale p b
    exact sum_congr rfl fun c _ => by rw [valueOf]; /-> c : ℕ;  x✝ : c ∈ range dim  ⊢ … * (num (size p b) (v c) * X ^ low p b / scale p b) = Tm (nu p (b * steps)) (nu p (b * steps) - level p) r c * num (size p b) (v c) * X ^ low p b / scale p b -/ ring
  have y2 (r) (hr : r < dim) : |y r - num (size p b) (img r) * X ^ low p b| ≤
      spill p b * (∑ r ∈ range dim, ∑ k ∈ range (size p b), |v r k|) * X ^ low p b := by
    have : num (size p b) (img r) = ∑ c ∈ range dim, num (size p b) (conv (size p b) (T r c) (v c)) := by
      simp only [num]
      --> ⊢ ∑ k ∈ range (size p b), img r k * X ^ k = ∑ c ∈ range dim, ∑ k ∈ range (size p b), conv (size p b) (T r c) (v c) k * X ^ k
      rw [sum_comm]
      --> ⊢ … = ∑ y ∈ range (size p b), ∑ x ∈ range dim, conv (size p b) (T r x) (v x) y * X ^ y
      exact sum_congr rfl fun k hk => by rw [hi, toom hF h2 h1 (mem_range.1 hk), sum_mul]
    rw [← sub_mul, abs_mul, abs_of_pos (pow_pos hX _), this, ← sum_sub_distrib, mul_sum]
    --> ⊢ |∑ x ∈ range dim, (Tm (nu p (b * steps)) (nu p (b * steps) - level p) r x * num (size p b) (v x) - num (size p b) (conv (size p b) (T r x) (v x)))| * X ^ low p b ≤ (∑ i ∈ range dim, spill p b * ∑ k ∈ range (size p b), |v i k|) * X ^ low p b
    exact mul_le_mul_of_nonneg_right ((abs_sum_le_sum_abs _ _).trans (sum_le_sum fun c hc => (hT r hr c (mem_range.1 hc)).conv _)) (by positivity)
  have d (r) : ∑ k ∈ range (topG p b), differG p b img v' r (topG p b - 1 - k) =
      num (size p b) (img r) * X ^ low p b - num (size p (b + 1)) (v' r) * X ^ low p (b + 1) := by
    rw [sum_range_reflect (differG p b img v' r)]
    --> ⊢ ∑ j ∈ range (topG p b), differG p b img v' r j = …
    simp only [differG, sub_mul, sum_sub_distrib]
    --> ⊢ ∑ x ∈ range (topG p b), (if low p b ≤ x ∧ x < low p b + size p b then img r (x - low p b) else 0) * X ^ x - ∑ x ∈ range (topG p b), (if low p (b + 1) ≤ x ∧ x < low p (b + 1) + size p (b + 1) then v' r (x - low p (b + 1)) else 0) * X ^ x = …
    rw [topG, placed (le_max_left _ _), placed (le_max_right _ _)]
  have one (f : ℕ → ℝ) (r) (hr : r < dim) : |f r| ≤ ∑ r ∈ range dim, |f r| :=
    single_le_sum (f := fun r => |f r|) (fun _ _ => abs_nonneg _) (mem_range.2 hr)
  have y3 := one fun r => num (size p b) (img r) * X ^ low p b - num (size p (b + 1)) (v' r) * X ^ low p (b + 1)
  --> y3 : ∀ r < dim, |num (size p b) (img r) * X ^ low p b - num (size p (b + 1)) (v' r) * X ^ low p (b + 1)| ≤ ∑ r ∈ range dim, |num (size p b) (img r) * X ^ low p b - num (size p (b + 1)) (v' r) * X ^ low p (b + 1)|
  have y4 (r) (hr : r < dim) : |num (size p (b + 1)) (v' r) * X ^ low p (b + 1)| ≤
      (∑ r ∈ range dim, |∑ k ∈ range (size p (b + 1)), v' r k * X ^ k|) * X ^ low p (b + 1) := by
    rw [abs_mul, abs_of_pos (pow_pos hX _)]
    --> ⊢ |num (size p (b + 1)) (v' r)| * X ^ low p (b + 1) ≤ …
    exact mul_le_mul_of_nonneg_right (one (fun r => num (size p (b + 1)) (v' r)) r hr) (by positivity)
  simp only [priceG, d, cost, Nat.add_sub_cancel] at h
  rw [← spill] at h
  generalize ∑ r ∈ range dim, |num (size p b) (img r) * X ^ low p b - num (size p (b + 1)) (v' r) * X ^ low p (b + 1)| = J at h y3
  --> J : ℝ
  --> h : (1 + sigma * ↑((b + 1) * steps - p)) ^ 2 * (J + (spill p b * ∑ r ∈ range dim, ∑ k ∈ range (size p b), |v r k|) * X ^ low p b) * (J + (spill p b * ∑ r ∈ range dim, ∑ k ∈ range (size p b), |v r k|) * X ^ low p b + (∑ r ∈ range dim, |∑ k ∈ range (size p (b + 1)), v' r k * X ^ k|) * X ^ low p (b + 1)) / (scale p (b + 1) ^ 2 * sigma ^ ((b + 1) * steps - p) * ↑((b + 1) * steps - p).factorial) ≤ small
  --> y3 : ∀ r < dim, |num (size p b) (img r) * X ^ low p b - num (size p (b + 1)) (v' r) * X ^ low p (b + 1)| ≤ J
  generalize spill p b * _ * X ^ low p b = S at h y2
  --> S : ℝ;  h : … * (J + S) * (J + S + …) / … ≤ small
  --> y2 : ∀ r < dim, |y r - num (size p b) (img r) * X ^ low p b| ≤ S
  generalize (∑ r ∈ range dim, |∑ k ∈ range (size p (b + 1)), v' r k * X ^ k|) * X ^ low p (b + 1) = V at h y4
  --> V : ℝ;  h : … * (J + S + V) / … ≤ small
  --> y4 : ∀ r < dim, |num (size p (b + 1)) (v' r) * X ^ low p (b + 1)| ≤ V
  have d0 : 0 < dim := by decide
  have J0 := (abs_nonneg _).trans (y3 0 d0)
  --> J0 : 0 ≤ J
  have S0 := (abs_nonneg _).trans (y2 0 d0)
  --> S0 : 0 ≤ S
  have V0 := (abs_nonneg _).trans (y4 0 d0)
  --> V0 : 0 ≤ V
  have q0 := abs_nonneg (scale p (b + 1))
  --> q0 : 0 ≤ |scale p (b + 1)|
  refine ⟨(J + S) / |scale p (b + 1)|, (J + S + V) / |scale p (b + 1)|, by positivity,
    div_le_div_of_nonneg_right (by linarith) q0, fun r hr => ?_, le_of_eq_of_le ?_ h, fun r hr => ?_⟩
  --> r : ℕ;  hr : r < dim
  --> ⊢ |valueOf p (b + 1) v' r - flow (nu p (b * steps)) (nu p (b * steps) - level p) (valueOf p b v) steps r| ≤ (J + S) / |scale p (b + 1)| ∧ |flow (nu p (b * steps)) (nu p (b * steps) - level p) (valueOf p b v) steps r| ≤ (J + S + V) / |scale p (b + 1)|
  · have a2 := abs_le.1 (y2 r hr)
    --> a2 : -S ≤ y r - num (size p b) (img r) * X ^ low p b ∧ y r - num (size p b) (img r) * X ^ low p b ≤ S
    have a3 := abs_le.1 (y3 r hr)
    --> a3 : -J ≤ num (size p b) (img r) * X ^ low p b - num (size p (b + 1)) (v' r) * X ^ low p (b + 1) ∧ num (size p b) (img r) * X ^ low p b - num (size p (b + 1)) (v' r) * X ^ low p (b + 1) ≤ J
    have a4 := abs_le.1 (y4 r hr)
    --> a4 : -V ≤ num (size p (b + 1)) (v' r) * X ^ low p (b + 1) ∧ num (size p (b + 1)) (v' r) * X ^ low p (b + 1) ≤ V
    rw [y1 r hr, valueOf, ← sub_div, abs_div, abs_div]
    --> ⊢ |num (size p (b + 1)) (v' r) * X ^ low p (b + 1) - y r| / |scale p (b + 1)| ≤ (J + S) / |scale p (b + 1)| ∧ |y r| / |scale p (b + 1)| ≤ (J + S + V) / |scale p (b + 1)|
    constructor <;> exact div_le_div_of_nonneg_right (abs_le.2 ⟨by linarith, by linarith⟩) q0
  --> ⊢ (1 + sigma * ↑((b + 1) * steps - p)) ^ 2 * ((J + S) / |scale p (b + 1)|) * ((J + S + V) / |scale p (b + 1)|) / (sigma ^ ((b + 1) * steps - p) * ↑((b + 1) * steps - p).factorial) = (1 + sigma * ↑((b + 1) * steps - p)) ^ 2 * (J + S) * (J + S + V) / (scale p (b + 1) ^ 2 * sigma ^ ((b + 1) * steps - p) * ↑((b + 1) * steps - p).factorial)
  · rw [← sq_abs (scale p (b + 1))]; /-> ⊢ … = … / (|scale p (b + 1)| ^ 2 * sigma ^ ((b + 1) * steps - p) * ↑((b + 1) * steps - p).factorial) -/ ring
  --> r : ℕ;  hr : r < dim  ⊢ |valueOf p (b + 1) v' r| ≤ (J + S + V) / |scale p (b + 1)|
  · rw [valueOf, abs_div]
    --> ⊢ |num (size p (b + 1)) (v' r) * X ^ low p (b + 1)| / |scale p (b + 1)| ≤ (J + S + V) / |scale p (b + 1)|
    exact div_le_div_of_nonneg_right (by linarith [y4 r hr]) q0

lemma of_ite {P : Prop} {_ : Decidable P} (h : (if P then 1 else 0 : ℕ) = 1) : P := by
  by_contra c; simp [c] at h

def ChainOk (p ch : ℕ) : Prop := ch < chains → Ok p ((ch + 1) * length) (saved p (ch + 1)) → Ok p (ch * length) (saved p ch)

def entryG (ev : ℝ → ℕ → ℕ → St) (ring both K b r c k : ℕ) : ℝ :=
  have y : ℝ := (b : ℝ) - centre
  have j : ℕ := b - centre + (centre - b) - ring * length
  have u : ℝ := (ring * length + j : ℕ)
  if K ≤ k then 0 else if k < both ∧ |y| = u then ev (u * u) r c k 0 + y * ev (u * u) r c k 1
  else ev (y * y) r c k 0 + y * ev (y * y) r c k 1

def differH (p base : ℕ) (sz : ℕ → ℕ) (V img : ℕ → St) (i r k : ℕ) : ℝ :=
  have a := low p (base + i)
  have b := low p (base + i + 1)
  ((if a ≤ k ∧ k < a + sz i then img i r (k - a) else 0) - (if b ≤ k ∧ k < b + size p (base + i + 1) then V (i + 1) r (k - b) else 0)) * X ^ k
def priceH (p base : ℕ) (sz : ℕ → ℕ) (V differ : ℕ → St) (i : ℕ) : ℝ :=
  have top := max (low p (base + i) + sz i) (low p (base + i + 1) + size p (base + i + 1))
  cost p (base + i + 1) (∑ r ∈ range dim, |∑ k ∈ range top, differ i r (top - 1 - k)|)
    (∑ r ∈ range dim, ∑ k ∈ range (sz i), |V i r k|)
    (∑ r ∈ range dim, |∑ k ∈ range (size p (base + i + 1)), V (i + 1) r k * X ^ k|)

theorem chain_ok (hF : Facts) {p ch ring both : ℕ} (hp : p < 2) (L : ℕ) (hL : L = length) {ev : ℝ → ℕ → ℕ → St} {entry : ℕ → ℕ → St}
    {at' : ℕ → ℕ → ℕ → St} {V img : ℕ → St} {price : ℕ → ℝ}
    (hev : ∀ b : ℕ, Entries p b (KK - 2) fun r c k => ev ((b - centre) * (b - centre)) r c k 0 + (b - centre) * ev ((b - centre) * (b - centre)) r c k 1)
    (he : ∀ r c k i, entry r c k i = entryG ev ring both (size p (ch * length + i)) (ch * length + i) r c k)
    (ha : ∀ i, at' i = fun r c => atNodeG (span p (ch * length + i)) (size p (ch * length + i)) fun k => entry r c k i)
    (sz sp ct : ℕ → ℕ) (hsz : ∀ i, sz i = size p (ch * length + i)) (hsp : ∀ i, sp i = span p (ch * length + i))
    (hct : ∀ i, ct i = count p (ch * length + i))
    (hi : ∀ i < L, img i = imageG (sp i) (mixedG (ct i) (at' i) (hatG (sp i) (sz i) (V i))))
    (h0 : V 0 = saved p ch) (h1 : V L = saved p (ch + 1))
    (base : ℕ) (hbase : base = ch * length) (differ : ℕ → St) (h2 : differ = differH p base sz V img)
    (h3 : price = priceH p base sz V differ) {_ : Decidable (∀ i < length, price i ≤ small)} :
    (if ∀ i < length, price i ≤ small then 1 else 0 : ℕ) = 1 → ChainOk p ch := by
  subst hL hbase
  --> hi : ∀ i < length, img i = imageG (sp i) (mixedG (ct i) (at' i) (hatG (sp i) (sz i) (V i)))
  --> h1 : V length = saved p (ch + 1);  h2 : differ = differH p (ch * length) sz V img
  --> h3 : price = priceH p (ch * length) sz V differ
  intro h hch
  --> h : (if ∀ i < length, price i ≤ small then 1 else 0) = 1;  hch : ch < chains
  --> ⊢ Ok p ((ch + 1) * length) (saved p (ch + 1)) → Ok p (ch * length) (saved p ch)
  replace h := of_ite h
  --> h : ∀ i < length, price i ≤ small
  have hprice (i) : price i = priceG p (ch * length + i) (img i) (V i) (V (i + 1)) := by
    rw [h3, h2, funext hsz]
    --> ⊢ priceH p (ch * length) (fun x => size p (ch * length + x)) V (differH p (ch * length) (fun x => size p (ch * length + x)) V img) i = …
    generalize ch * length = b
    --> b : ℕ
    --> ⊢ priceH p b (fun x => size p (b + x)) V (differH p b (fun x => size p (b + x)) V img) i = priceG p (b + i) (img i) (V i) (V (i + 1))
    delta priceH differH priceG differG topG
    with_reducible rfl
  have key (i) (hl : i ≤ length) : Ok p (ch * length + i) (V i) → Ok p (ch * length) (V 0) := by
    induction i with
    --> hl : 0 ≤ length  ⊢ Ok p (ch * length + 0) (V 0) → Ok p (ch * length) (V 0)
    | zero => exact id
    | succ i ih =>
      --> ih : i ≤ length → Ok p (ch * length + i) (V i) → Ok p (ch * length) (V 0);  hl : i + 1 ≤ length
      --> ⊢ Ok p (ch * length + (i + 1)) (V (i + 1)) → Ok p (ch * length) (V 0)
      have hb : ch * length + i < blocks := by
        have := Nat.mul_le_mul_right length (Nat.succ_le_of_lt hch)
        --> this : ch.succ * length ≤ chains * length
        rw [Nat.succ_mul] at this; rw [blocks]; /-> this : ch * length + length ≤ chains * length  ⊢ ch * length + i < chains * length -/ omega
      have hK := ((hF.2.2.2.2.2.1 p hp).2 _ hb).1
      --> hK : size p (ch * length + i) + 2 ≤ KK
      refine fun ok => ih (by omega) (block_ok hF hp hb (T := fun r c k => entry r c k i) (fun r hr c hc j hj => ?_)
        (by rw [hi i hl, ha, hsz, hsp, hct]) (hprice i ▸ h i hl) ok)
      --> ok : Ok p (ch * length + (i + 1)) (V (i + 1));  r : ℕ;  hr : r < dim;  c : ℕ;  hc : c < dim;  j : ℕ
      --> hj : j < size p (ch * length + i)
      --> ⊢ |Tm (nu p ((ch * length + i) * steps)) (nu p ((ch * length + i) * steps) - level p) r c * X ^ j - lead ((fun r c k => entry r c k i) r c) j| ≤ spill p (ch * length + i)
      refine le_of_eq_of_le (congrArg (|_ - ·|) (sum_congr rfl fun k hk => congrArg (· * _) ?_)) (hev _ r hr c hc j (by omega))
      --> k : ℕ;  hk : k ∈ range (j + 1)
      --> ⊢ (fun r c k => entry r c k i) r c k = (fun r c k => ev ((↑(ch * length + i) - ↑centre) * (↑(ch * length + i) - ↑centre)) r c k 0 + (↑(ch * length + i) - ↑centre) * ev ((↑(ch * length + i) - ↑centre) * (↑(ch * length + i) - ↑centre)) r c k 1) r c k
      rw [mem_range] at hk
      --> hk : k < j + 1
      simp only [he, entryG]
      rw [if_neg (by omega)]
      split_ifs with e
      --> e : k < both ∧ |↑(ch * length + i) - ↑centre| = ↑(ring * length + (ch * length + i - centre + (centre - (ch * length + i)) - ring * length))
      --> ⊢ (long)
      · rw [← e.2, abs_mul_abs_self]
      --> e : ¬(k < both ∧ |↑(ch * length + i) - ↑centre| = ↑(ring * length + (ch * length + i - centre + (centre - (ch * length + i)) - ring * length)))
      --> ⊢ … = ev ((↑(ch * length + i) - ↑centre) * (↑(ch * length + i) - ↑centre)) r c k 0 + (↑(ch * length + i) - ↑centre) * ev ((↑(ch * length + i) - ↑centre) * (↑(ch * length + i) - ↑centre)) r c k 1
      · rfl
  rw [← h0, ← h1, Nat.add_one_mul]
  --> ⊢ Ok p (ch * length + length) (V length) → Ok p (ch * length) (V 0)
  exact key _ le_rfl

lemma link {s n K : ℕ} {at' : ℕ → ℕ → St} {hat mixed : ℕ → St} {v v' img img' : St} (h1 : hat = hatG s K v)
    (h2 : mixed = mixedG n at' hat) (h3 : img = imageG s mixed) (h4 : v' = v) (h5 : img' = img) :
    img' = imageG s (mixedG n at' (hatG s K v')) := by
  rw [h5, h3, h2, h1, h4]

lemma upTo0 {P : ℕ → Prop} : ∀ i < 0, P i := fun _ h => absurd h (Nat.not_lt_zero _)
lemma upTo {P : ℕ → Prop} (n : ℕ) (h : P n) (hs : ∀ i < n, P i) : ∀ i < n + 1, P i :=
  Nat.forall_lt_succ_right.2 ⟨hs, h⟩

theorem fine_of_chains (hF : Facts) {p} (hp : p < 2) (h : ∀ ch, ChainOk p ch) : Fine p (level p) eta := by
  have key (ch) (hch : ch ≤ chains) : Ok p (ch * length) (saved p ch) → Ok p 0 (saved p 0) := by
    induction ch with
    --> hch : 0 ≤ chains  ⊢ Ok p (0 * length) (saved p 0) → Ok p 0 (saved p 0)
    | zero => rw [zero_mul]; /-> ⊢ Ok p 0 (saved p 0) → Ok p 0 (saved p 0) -/ exact id
    --> ih : ch ≤ chains → Ok p (ch * length) (saved p ch) → Ok p 0 (saved p 0);  hch : ch + 1 ≤ chains
    --> ⊢ Ok p ((ch + 1) * length) (saved p (ch + 1)) → Ok p 0 (saved p 0)
    | succ ch ih => exact fun ok => ih (by omega) (h ch hch ok)
  obtain ⟨S, h0, h1, h3, h2⟩ := key chains le_rfl (by
    --> ⊢ Ok p (chains * length) (saved p chains)
    refine ⟨fun _ _ => 0, ?_, fun _ _ _ => rfl, fun h => absurd h (by decide), fun u _ => ?_⟩
    --> ⊢ (fun x x_1 => 0) (chains * length * steps) = valueOf p (chains * length) (saved p chains)
    · ext r; rw [valueOf, ← blocks, (hF.2.2.2.2.2.1 p hp).1]; /-> r : ℕ  ⊢ (fun x x_1 => 0) (blocks * steps) r = num 0 (saved p chains r) * X ^ low p blocks / scale p blocks -/ simp [num]
    --> u : ℕ;  x✝ : chains * length * steps ≤ u
    --> ⊢ Close (u + 1 - p) (next p u ((fun x x_1 => 0) u)) ((fun x x_1 => 0) (u + 1))
    · rw [show next p u (fun _ => 0) = fun _ => 0 by ext r; simp [next, step, app]]; /-> ⊢ Close (u + 1 - p) (fun x => 0) ((fun x x_1 => 0) (u + 1)) -/ exact close_refl _ _)
  --> S : St;  h0 : S (0 * steps) = valueOf p 0 (saved p 0);  h1 : Supp (blocks * steps) S
  --> h3 : 0 * steps = 0 → S (0 * steps + 1) = next p (0 * steps) (valueOf p 0 (saved p 0))
  --> h2 : ∀ (u : ℕ), 0 * steps ≤ u → Close (u + 1 - p) (next p u (S u)) (S (u + 1))
  have e0 : valueOf p 0 (saved p 0) = initial p := by ext r; /-> r : ℕ  ⊢ valueOf p 0 (saved p 0) r = initial p r -/ rw [valueOf, scale_zero, div_one, initial, num]
  rw [zero_mul, e0] at h0 h3
  --> h0 : S 0 = initial p;  h3 : 0 = 0 → S (0 + 1) = next p 0 (initial p)
  have e : app (SL p) (S (0 + p)) (1 - p) = vacuum p := by
    refine sum_congr rfl fun r hr => congrArg _ ?_
    --> r : ℕ;  hr : r ∈ range half
    --> ⊢ S (0 + p) r = if p = 0 then initial p r else sigma * initial p (half + r)
    obtain rfl | rfl : p = 0 ∨ p = 1 := by omega
    --> ⊢ S (0 + 0) r = if 0 = 0 then initial 0 r else sigma * initial 0 (half + r)
    · rw [if_pos rfl, add_zero, h0]
    --> ⊢ S (0 + 1) r = if 1 = 0 then initial 1 r else sigma * initial 1 (half + r)
    · rw [if_neg one_ne_zero, h3 rfl, next, step, if_pos (mem_range.1 hr), app,
        sum_eq_zero fun c hc => by rw [hF.2.2.2.2.2.2.1 c (mem_range.1 hc), mul_zero], nu]
      --> ⊢ 0 - sigma * (↑0 - ↑1) * initial 1 (half + r) = sigma * initial 1 (half + r)
      simp
  obtain ⟨v1, v2, -⟩ := hF.2.2.2.2.2.2.2.1 p hp
  --> v1 : vacuum p ≠ 0
  --> v2 : ↑(16 * (blocks * steps + 1)) * 2 ^ N * ell ^ 2 * ↑N ^ 2 * small ≤ eta * vacuum p ^ 2
  have e1 (n : ℕ) : nu p (n + p) = n := by simp [nu]
  rw [← e] at v1 v2
  --> v1 : app (SL p) (S (0 + p)) (1 - p) ≠ 0
  --> v2 : ↑(16 * (blocks * steps + 1)) * 2 ^ N * ell ^ 2 * ↑N ^ 2 * small ≤ eta * app (SL p) (S (0 + p)) (1 - p) ^ 2
  refine fine_of_close hF (M := blocks * steps) hp (fun n => S (n + p)) (fun n => e1 n ▸ x_ne hF hp (n + p)) (fun n => ?_)
    (fun n k hn => h1 _ k (by omega)) v1 (by rw [eta]; exact pow_nonneg (by norm_num) _) small_nonneg v2
  --> n : ℕ  ⊢ Close (n + 1) (step ((n + p) % 2) (↑n) (↑n - level p) (S (n + p))) (S (n + 1 + p))
  have := h2 (n + p) (by omega)
  --> this : Close (n + p + 1 - p) (next p (n + p) (S (n + p))) (S (n + p + 1))
  rwa [next, e1, show n + p + 1 = n + 1 + p by omega, Nat.add_sub_cancel] at this

end Dicke
end

/-! The written-out chains of blocks in the numerics are instances of `chain_ok`. -/
noncomputable section
namespace Dicke
open Finset Numerics
lemma both_sides {p ring : ℕ} (chain : ℕ → ℕ) (hc : ∀ ch, chain ch = 1 → ChainOk p ch)
    {_ : Decidable (∀ side < 2, side = 0 ∧ middle ≤ ring ∨ chain (if side = 0 then middle - 1 - ring else middle + ring) = 1)} :
    (if ∀ side < 2, side = 0 ∧ middle ≤ ring ∨ chain (if side = 0 then middle - 1 - ring else middle + ring) = 1 then 1 else 0 : ℕ) = 1 →
      (ring < middle → ChainOk p (middle - 1 - ring)) ∧ ChainOk p (middle + ring) := fun h =>
  ⟨fun e => hc _ ((of_ite h 0 (by omega)).resolve_left (by omega)), hc _ ((of_ite h 1 (by omega)).resolve_left (by omega))⟩

lemma all_rings {p : ℕ} (mirrored : ℕ → ℕ)
    (hm : ∀ ring, mirrored ring = 1 → (ring < middle → ChainOk p (middle - 1 - ring)) ∧ ChainOk p (middle + ring))
    {_ : Decidable (∀ a < 7, ∀ b < 7, chains ≤ middle + (7 * a + b) ∨ mirrored (7 * a + b) = 1)} :
    (if ∀ a < 7, ∀ b < 7, chains ≤ middle + (7 * a + b) ∨ mirrored (7 * a + b) = 1 then 1 else 0 : ℕ) = 1 → ∀ ch, ChainOk p ch := by
  intro h ch hch
  --> h : (if ∀ a < 7, ∀ b < 7, chains ≤ middle + (7 * a + b) ∨ mirrored (7 * a + b) = 1 then 1 else 0) = 1
  --> ch : ℕ;  hch : ch < chains
  --> ⊢ Ok p ((ch + 1) * length) (saved p (ch + 1)) → Ok p (ch * length) (saved p ch)
  have sizes : chains ≤ 49 ∧ 2 * middle ≤ chains := by decide
  have all (ring : ℕ) (hr : middle + ring < chains) : mirrored ring = 1 := by
    have := (of_ite h (ring / 7) (by omega) (ring % 7) (by omega)).resolve_left (by omega)
    --> this : mirrored (7 * (ring / 7) + ring % 7) = 1
    rwa [Nat.div_add_mod] at this
  by_cases e : ch < middle
  --> e : ch < middle
  · have := (hm (middle - 1 - ch) (all _ (by omega))).1 (by omega)
    --> this : ChainOk p (middle - 1 - (middle - 1 - ch))
    rw [show middle - 1 - (middle - 1 - ch) = ch by omega] at this
    --> this : ChainOk p ch
    exact this hch
  --> e : ¬ch < middle
  · have := (hm (ch - middle) (all _ (by omega))).2
    --> this : ChainOk p (middle + (ch - middle))
    rw [show middle + (ch - middle) = ch by omega] at this
    --> this : ChainOk p ch
    exact this hch

lemma length_eq : 93 = length := rfl
attribute [local irreducible] length centre low size span Numerics.count dim
attribute [local irreducible] X small eta z level mass poly power zDigit saved poles slack rest share plus twoDigits cost node quad den horner1

theorem chains_ok (hF : Facts) {p} (hp : p < 2) : ∀ ch, ChainOk p ch := by
  have h := hF.2.2.2.2.2.2.2.2.2.1 p hp
  revert h
  delta sector
  extract_lets -merge -underBinder carry scaled coef evaluated mirrored
  have hev (b : ℕ) : Entries p b (KK - 2) fun r c k =>
      evaluated ((b - centre) * (b - centre)) r c k 0 + (b - centre) * evaluated ((b - centre) * (b - centre)) r c k 1 := by
    refine (congrArg (Entries p b (KK - 2)) (funext₃ fun r c k => ?_)).mpr
      (entries_coef hF (carry := carry) (coef := coef) hp (fun _ _ _ => ⟨_, rfl⟩) (fun _ _ _ _ => rfl) b)
    exact horner_both _ (fun i => coef k i r c) (evaluated _ r c k) (n := 72) rfl fun _ => rfl
  have hm (ring : ℕ) : mirrored ring = 1 → (ring < middle → ChainOk p (middle - 1 - ring)) ∧ ChainOk p (middle + ring) := by
    unfold mirrored
    extract_lets -merge -underBinder both shared chain
    have hc (ch : ℕ) : chain ch = 1 → ChainOk p ch := by
      unfold chain
      extract_lets -merge -underBinder base sz sp ct entry parts atNode state0 hat0 mixed0 image0 two0 one0 state1 hat1 mixed1 image1 two1 one1 state2 hat2 mixed2 image2 two2 one2 state3 hat3 mixed3 image3 two3 one3 state4 hat4 mixed4 image4 two4 one4 state5 hat5 mixed5 image5 two5 one5 state6 hat6 mixed6 image6 two6 one6 state7 hat7 mixed7 image7 two7 one7 state8 hat8 mixed8 image8 two8 one8 state9 hat9 mixed9 image9 two9 one9 state10 hat10 mixed10 image10 two10 one10 state11 hat11 mixed11 image11 two11 one11 state12 hat12 mixed12 image12 two12 one12 state13 hat13 mixed13 image13 two13 one13  … (3331 more characters)
      -- No proof below binds a variable over a statement about the states, which would be slow for a kernel that inlines `let`.
      have he (r c k i : ℕ) : entry r c k i = entryG evaluated ring both (size p (ch * length + i)) (ch * length + i) r c k := by
        unfold entry shared sz base
        delta entryG
        with_reducible rfl
      have ha (i : ℕ) : atNode i = fun r c => atNodeG (span p (ch * length + i)) (size p (ch * length + i)) fun k => entry r c k i := by
        unfold atNode parts sp sz base
        delta atNodeG partsG
        with_reducible rfl
      have h0 : state 0 = saved p ch := by exact rfl
      have h1 : state 93 = saved p (ch + 1) := by exact rfl
      refine chain_ok hF hp 93 length_eq (ring := ring) (both := both) (ev := evaluated) (entry := entry) (at' := atNode) (V := state) (img := image)
        (price := price) hev he ha sz sp ct (fun _ => rfl) (fun _ => rfl) (fun _ => rfl) ?_ h0 h1 base rfl differ
        (by unfold differ; delta differH; with_reducible rfl) (by unfold price; delta priceH; with_reducible rfl)
      refine upTo 92 (link (hat := hat92) (mixed := mixed92) (v := state92) (img := image92)
        (by unfold hat92; delta hatG; with_reducible rfl) (by unfold mixed92; delta mixedG; with_reducible rfl)
        (by unfold image92; delta imageG; with_reducible rfl) rfl rfl) ?_
      refine upTo 91 (link (hat := hat91) (mixed := mixed91) (v := state91) (img := image91)
        (by unfold hat91; delta hatG; with_reducible rfl) (by unfold mixed91; delta mixedG; with_reducible rfl)
        (by unfold image91; delta imageG; with_reducible rfl) rfl rfl) ?_
      refine upTo 90 (link (hat := hat90) (mixed := mixed90) (v := state90) (img := image90)
        (by unfold hat90; delta hatG; with_reducible rfl) (by unfold mixed90; delta mixedG; with_reducible rfl)
        (by unfold image90; delta imageG; with_reducible rfl) rfl rfl) ?_
      refine upTo 89 (link (hat := hat89) (mixed := mixed89) (v := state89) (img := image89)
        (by unfold hat89; delta hatG; with_reducible rfl) (by unfold mixed89; delta mixedG; with_reducible rfl)
        (by unfold image89; delta imageG; with_reducible rfl) rfl rfl) ?_
      … (266 more lines like those above)
        (by unfold image0; delta imageG; with_reducible rfl) rfl rfl) ?_
      exact upTo0
    exact both_sides chain hc
  exact all_rings mirrored hm

/-! The two energies are exact binary fractions. We compare their difference with the decimal bounds. -/

def zNat (p k : ℕ) : ℕ := if p = 0 then (if k < 83 then (if k < 41 then (if k < 20 then (if k < 10 then (if k < 5 then (if k < 2 then (if k … (a table of numbers)
def zSum (p : ℕ) : ℕ → ℕ
  | 0 => 0
  | k + 1 => Nat.add (zSum p k) (Nat.shiftLeft (zNat p k) (Nat.mul 6982 k))
def zOne : ℕ := Nat.shiftLeft 1 (Nat.mul 6982 (KK - 1))

lemma zFraction_eq (p k) : zFraction p k = zNat p k := by
  delta zFraction zNat
  simp only [Nat.cast_ite, Nat.cast_ofNat, Nat.cast_zero, Nat.cast_one]

lemma shift_cast (a k : ℕ) : (Nat.shiftLeft a (Nat.mul 6982 k) : ℝ) = a * X ^ k := by
  rw [X, ← pow_mul, Nat.shiftLeft_eq', Nat.shiftLeft_eq, Nat.cast_mul, Nat.cast_pow, Nat.cast_ofNat, Nat.mul_eq]

lemma z_eq (p) : z p = zSum p (KK - 1) / zOne + zDigit p (KK - 1) := by
  have h (n) (hn : n ≤ KK - 1) : (zSum p n : ℝ) = ∑ k ∈ range n, zDigit p k * X ^ k := by
    induction n with
    --> hn : 0 ≤ KK - 1  ⊢ ↑(zSum p 0) = ∑ k ∈ range 0, zDigit p k * X ^ k
    | zero => rw [zSum, sum_range_zero, Nat.cast_zero]
    --> ih : n ≤ KK - 1 → ↑(zSum p n) = ∑ k ∈ range n, zDigit p k * X ^ k;  hn : n + 1 ≤ KK - 1
    --> ⊢ ↑(zSum p (n + 1)) = ∑ k ∈ range (n + 1), zDigit p k * X ^ k
    | succ n ih => rw [zSum, Nat.add_eq, Nat.cast_add, ih (by omega), sum_range_succ, shift_cast, zDigit, if_pos (by omega), zFraction_eq]
  have e : range KK = range (KK - 1 + 1) := congrArg _ (by decide)
  rw [z, e, sum_range_succ, h _ le_rfl, zOne, shift_cast, Nat.cast_one, one_mul, add_div, mul_div_cancel_right₀ _ (pow_pos X_pos _).ne']

/-- `m / t ≤ (a - b) / one + c - d ≤ (m + 1) / t` -/
def between (a b one c d m t : ℕ) : Bool :=
  Nat.ble 1 one && Nat.ble (m * one + (b + d * one) * t) ((a + c * one) * t) && Nat.ble ((a + c * one) * t) (m * one + one + (b + d * one) * t)

theorem conclude (hF : Facts) {lo hi : ℕ} (h : between (zSum 0 (KK - 1)) (zSum 1 (KK - 1)) zOne 0 0 (lo + 1) (10 ^ places) = true)
    (hhi : Nat.beq hi (lo + 3) = true) : Claim (OfScientific.ofScientific lo true places) ∧ ¬Claim (OfScientific.ofScientific hi true places) := by
  obtain ⟨h1, h2, h3, h4, h5, h6, h7, h8⟩ := hF.2.2.2.2.2.2.2.2.2.2.1
  --> h1 : 0 < margin;  h2 : margin ≤ 1;  h3 : eta / margin ≤ margin / 4;  h4 : level 0 + margin ≤ mu 0
  --> h5 : level 1 + margin ≤ mu 1;  h6 : level 0 ≤ level 1;  h7 : level 1 ≤ mu 0
  --> h8 : 4 * (eta / margin) < 1 / 10 ^ places
  have sci (m e : ℕ) : (OfScientific.ofScientific m true e : ℝ) = m / 10 ^ e := by
    rw [NNRatCast.ofScientific_eq_ite]; /-> ⊢ ↑(if true = true then NNRat.divNat m (10 ^ e) else ↑(m * 10 ^ e)) = ↑m / 10 ^ e -/ simp
  have gap : level 1 - level 0 = zSum 0 (KK - 1) / zOne - zSum 1 (KK - 1) / zOne + ((0 : ℕ) - (0 : ℕ)) := by
    rw [level, level, z_eq, z_eq, zDigit, zDigit, if_neg (lt_irrefl _), if_neg (lt_irrefl _), if_pos rfl, if_neg one_ne_zero]
    --> ⊢ ↑(centre * steps) - ↑1 - (↑(zSum 1 (KK - 1)) / ↑zOne + 26790) - (↑(centre * steps) - ↑0 - (↑(zSum 0 (KK - 1)) / ↑zOne + 26791)) = …
    generalize zSum 0 (KK - 1) = a, zSum 1 (KK - 1) = b, zOne = c, centre * steps = d
    --> a b c d : ℕ
    --> ⊢ ↑d - ↑1 - (↑b / ↑c + 26790) - (↑d - ↑0 - (↑a / ↑c + 26791)) = ↑a / ↑c - ↑b / ↑c + (↑0 - ↑0)
    push_cast; /-> ⊢ ↑d - 1 - (↑b / ↑c + 26790) - (↑d - 0 - (↑a / ↑c + 26791)) = ↑a / ↑c - ↑b / ↑c + (0 - 0) -/ ring
  have key (a b one c d m t : ℕ) (ht : 0 < t) (h : between a b one c d m t = true) :
      (m / t : ℝ) ≤ a / one - b / one + (c - d) ∧ (a / one - b / one + (c - d) : ℝ) ≤ (m + 1) / t := by
    simp only [between, Bool.and_eq_true, Nat.ble_eq] at h
    --> h : (1 ≤ one ∧ m * one + (b + d * one) * t ≤ (a + c * one) * t) ∧ (a + c * one) * t ≤ m * one + one + (b + d * one) * t
    obtain ⟨⟨h0, h1⟩, h2⟩ := h
    --> h : between (zSum 0 (KK - 1)) (zSum 1 (KK - 1)) zOne 0 0 (lo + 1) (10 ^ places) = true
    --> h2 : (a + c * one) * t ≤ m * one + one + (b + d * one) * t;  h0 : 1 ≤ one
    --> h1 : m * one + (b + d * one) * t ≤ (a + c * one) * t
    have o : (0 : ℝ) < one := by exact_mod_cast h0
    rify at h1 h2 ht
    --> h1 : ↑m * ↑one + (↑b + ↑d * ↑one) * ↑t ≤ (↑a + ↑c * ↑one) * ↑t
    --> h2 : (↑a + ↑c * ↑one) * ↑t ≤ ↑m * ↑one + ↑one + (↑b + ↑d * ↑one) * ↑t;  ht : 0 < ↑t
    rw [show (a / one - b / one + (c - d) : ℝ) = (a - b + (c - d) * one) / one by field_simp, div_le_div_iff₀ ht o, div_le_div_iff₀ o ht]
    --> ⊢ ↑m * ↑one ≤ (↑a - ↑b + (↑c - ↑d) * ↑one) * ↑t ∧ (↑a - ↑b + (↑c - ↑d) * ↑one) * ↑t ≤ (↑m + 1) * ↑one
    exact ⟨by linear_combination h1, by linear_combination h2⟩
  obtain ⟨k1, k2⟩ := key _ _ _ _ _ _ _ (Nat.pow_pos (by omega)) h
  --> k1 : ↑(lo + 1) / ↑(10 ^ places) ≤ ↑(zSum 0 (KK - 1)) / ↑zOne - ↑(zSum 1 (KK - 1)) / ↑zOne + (↑0 - ↑0)
  --> k2 : ↑(zSum 0 (KK - 1)) / ↑zOne - ↑(zSum 1 (KK - 1)) / ↑zOne + (↑0 - ↑0) ≤ (↑(lo + 1) + 1) / ↑(10 ^ places)
  rw [← gap, Nat.cast_pow, Nat.cast_ofNat, Nat.cast_succ] at k1 k2
  --> k1 : (↑lo + 1) / 10 ^ places ≤ level 1 - level 0
  --> k2 : level 1 - level 0 ≤ (↑lo + 1 + 1) / 10 ^ places
  rw [sci, sci, Nat.eq_of_beq_eq_true hhi, Nat.cast_add, Nat.cast_ofNat]
  --> ⊢ Claim (↑lo / 10 ^ places) ∧ ¬Claim ((↑lo + 3) / 10 ^ places)
  refine finish (coarse hF) (fun p hp => fine_of_chains hF hp (chains_ok hF hp)) margin (level 1) h1 h2 h3 h4 h7 (.inl ⟨h5, le_rfl⟩) ?_ ?_
  --> ⊢ ↑lo / 10 ^ places + 4 * (eta / margin) ≤ level 1 - level 0
  · generalize (10 : ℝ) ^ places = t at k1 h8 ⊢
    --> t : ℝ;  k1 : (↑lo + 1) / t ≤ level 1 - level 0;  h8 : 4 * (eta / margin) < 1 / t
    --> ⊢ ↑lo / t + 4 * (eta / margin) ≤ level 1 - level 0
    linear_combination k1 + h8
  --> ⊢ max (level 0) (level 1) - min (level 0) (level 1) + 4 * (eta / margin) < (↑lo + 3) / 10 ^ places
  · rw [max_eq_right h6, min_eq_left h6]
    --> ⊢ level 1 - level 0 + 4 * (eta / margin) < (↑lo + 3) / 10 ^ places
    generalize (10 : ℝ) ^ places = t at k2 h8 ⊢
    --> t : ℝ;  k2 : level 1 - level 0 ≤ (↑lo + 1 + 1) / t;  h8 : 4 * (eta / margin) < 1 / t
    --> ⊢ level 1 - level 0 + 4 * (eta / margin) < (↑lo + 3) / t
    linear_combination k2 + h8

end Dicke
end

theorem main : Facts → Claim (0.000521186301961790709406…(334499 characters)) ∧ ¬Claim (0.000521186301961790709406…(334499 characters)) :=
  fun h => Dicke.conclude h (by decide +kernel) (by decide +kernel)
```
